# Energy of the complex He·Be: bounds proved in Lean

## Problem

I want rigorous lower and upper bounds on the ground-state energy of the complex He·Be, in hartree. It has 6 electrons, whose total spin is free. The Hamiltonian is the nonrelativistic Coulomb one, with fixed point nuclei, and the energy includes their repulsion. The Lean file below gives their positions in bohr.

## Result

The exact value is between -17.656207 and -17.56605. The bounds differ by 0.51% of the size of the lower one.

## The claim in Lean 4

```lean
import Mathlib

open MeasureTheory

abbrev Space := EuclideanSpace ℝ (Fin 3)

/-- `N` quantum particles: their masses, their potential energy, and a condition on their wave function. -/
structure Particles (N : ℕ) where
  mass : Fin N → ℝ
  potential : (Fin N → Space) → ℝ
  Allowed : ((Fin N → Space) → ℝ) → Prop

def Particles.IsState {N : ℕ} (S : Particles N) (ψ : (Fin N → Space) → ℝ) : Prop :=
  ContDiff ℝ (⊤ : ℕ∞) ψ ∧ HasCompactSupport ψ ∧ S.Allowed ψ ∧ ∫ x, ψ x ^ 2 = 1

noncomputable def kinetic {N : ℕ} (mass : Fin N → ℝ) (ψ : (Fin N → Space) → ℝ)
    (x : Fin N → Space) : ℝ :=
  ∑ i, ∑ k, fderiv ℝ ψ x (Pi.single i (EuclideanSpace.single k 1)) ^ 2 / (2 * mass i)

noncomputable def Particles.energy {N : ℕ} (S : Particles N) (ψ : (Fin N → Space) → ℝ) : ℝ :=
  ∫ x, (kinetic S.mass ψ x + S.potential x * ψ x ^ 2)

noncomputable def Particles.groundEnergy {N : ℕ} (S : Particles N) : ℝ :=
  sInf (S.energy '' {ψ | S.IsState ψ})

/-- The Pauli principle for electrons, of which the first `up` have spin up and the rest spin down. -/
def Pauli {N : ℕ} (up : ℕ) (ψ : (Fin N → Space) → ℝ) : Prop :=
  ∀ i j : Fin N, i ≠ j → (i.val < up ↔ j.val < up) → ∀ x, ψ (x ∘ Equiv.swap i j) = -ψ x

/-- The Coulomb energy of electrons at `x`, among nuclei given as (charge, position). -/
noncomputable def coulomb {N : ℕ} (nuclei : List (ℝ × Space)) (x : Fin N → Space) : ℝ :=
  ∑ i, ((∑ j ∈ Finset.Iio i, 1 / ‖x i - x j‖) - (nuclei.map fun n => n.1 / ‖x i - n.2‖).sum)

/-- The Coulomb repulsion of the nuclei, with each pair counted once. -/
noncomputable def nuclearRepulsion : List (ℝ × Space) → ℝ
  | [] => 0
  | n :: rest => (rest.map fun m => n.1 * m.1 / ‖n.2 - m.2‖).sum + nuclearRepulsion rest

/-- `N` electrons, `up` of them with spin up, among fixed nuclei. -/
noncomputable def molecule (N up : ℕ) (nuclei : List (ℝ × Space)) : Particles N where
  mass _ := 1
  potential x := coulomb nuclei x + nuclearRepulsion nuclei
  Allowed := Pauli up

/-- The same particles, with a further condition on their wave function. -/
def Particles.restrict {N : ℕ} (S : Particles N) (P : ((Fin N → Space) → ℝ) → Prop) : Particles N :=
  { S with Allowed := fun ψ => S.Allowed ψ ∧ P ψ }

/-- The same particles, with `V` added to their potential energy. -/
def Particles.perturb {N : ℕ} (S : Particles N) (V : (Fin N → Space) → ℝ) : Particles N :=
  { S with potential := fun x => S.potential x + V x }

/-- The energy levels, by the min-max principle. They are counted from 0, with multiplicity. -/
noncomputable def Particles.level {N : ℕ} (S : Particles N) (k : ℕ) : ℝ :=
  sInf {E | ∃ ψ : Fin (k + 1) → (Fin N → Space) → ℝ, ∀ c : Fin (k + 1) → ℝ, ∑ a, c a ^ 2 = 1 →
    S.IsState (∑ a, c a • ψ a) ∧ S.energy (∑ a, c a • ψ a) ≤ E}

noncomputable def mean {N : ℕ} (f ψ : (Fin N → Space) → ℝ) : ℝ :=
  ∫ x, f x * ψ x ^ 2

/-- The value of `A` in the ground state, or its least value if there are several: the lower limit of
`A ψ` as the energy of `ψ` tends to the lowest. -/
noncomputable def Particles.groundValue {N : ℕ} (S : Particles N) (A : ((Fin N → Space) → ℝ) → ℝ) : ℝ :=
  sSup {a | ∃ ε > 0, ∀ ψ, S.IsState ψ → S.energy ψ ≤ S.groundEnergy + ε → a ≤ A ψ}

noncomputable def nuclei : List (ℝ × Space) :=
  [(2, !₂[0, 0, -5.286]), (4, !₂[0, 0, 2.643])]

noncomputable def quantity : ℝ :=
  (molecule 6 3 nuclei).groundEnergy

def Claim (bound : ℝ) : Prop :=
  bound ≤ quantity
```

## Numerical facts

These assertions were checked in ball arithmetic. The proof assumes them, as the proposition `Facts` about exact real numbers, with their definitions in the namespace `Numerics`. A body of `...` stands for an array in the certificate.

```python
bits = 108
# Data
def nP() -> Nat: ...
def nU() -> Nat: ...
def nC() -> Nat: ...
def nG() -> Nat: ...
def nH() -> Nat: ...
def nM() -> Nat: ...
def nS() -> Nat: ...
def nN() -> Nat: ...
def nW() -> Nat: ...
def nQ() -> Nat: ...
def nR() -> Nat: ...
def nK() -> Nat: ...
def nI() -> Nat: ...
def nO() -> Nat: ...
def nE() -> Nat: ...
def nZ() -> Nat: ...
def nB() -> Nat: ...
def nD() -> Nat: ...
def shell(i0: Nat) -> Nat: ...
def qlab(i0: Nat) -> Nat: ...
def sst(i0: Nat, i1: Nat) -> Nat: ...
def slen(i0: Nat, i1: Nat) -> Nat: ...
def sidx(i0: Nat) -> Nat: ...
def pa(i0: Nat) -> Nat: ...
def pb(i0: Nat) -> Nat: ...
def pk(i0: Nat, i1: Nat) -> Nat: ...
def tm(i0: Nat) -> Nat: ...
def to(i0: Nat) -> Nat: ...
def ycl(i0: Nat) -> Nat: ...
def yrk(i0: Nat, i1: Nat) -> Nat: ...
def yst(i0: Nat, i1: Nat) -> Nat: ...
def kl(i0: Nat) -> Nat: ...
def kr(i0: Nat) -> Nat: ...
def rn(i0: Nat) -> Nat: ...
def perm(i0: Nat, i1: Nat) -> Nat: ...
def pmul(i0: Nat, i1: Nat) -> Nat: ...
def pinv(i0: Nat, i1: Nat) -> Nat: ...
def brow(i0: Nat) -> Nat: ...
def bst(i0: Nat) -> Nat: ...
def bloc(i0: Nat) -> Nat: ...
def aed(i0: Nat) -> Real: ...
def cen(i0: Nat, i1: Nat) -> Real: ...
def fwd(i0: Nat) -> Real: ...
def ne(i0: Nat) -> Real: ...
def nco(i0: Nat) -> Real: ...
def we(i0: Nat) -> Real: ...
def wco(i0: Nat) -> Real: ...
def qc(i0: Nat) -> Real: ...
def qp(i0: Nat, i1: Nat) -> Real: ...
def re(i0: Nat) -> Real: ...
def rco(i0: Nat) -> Real: ...
def theta() -> Real: ...
def delta() -> Real: ...
def hardy() -> Real: ...
def eta() -> Real: ...
def eps() -> Real: ...
def zval(i0: Nat) -> Real: ...
def bval(i0: Nat) -> Real: ...
def tc(i0: Nat, i1: Nat) -> Real: ...
def tp(i0: Nat, i1: Nat, i2: Nat) -> Real: ...
def tAd(i0: Nat, i1: Nat, i2: Nat) -> Real: ...
def tBd(i0: Nat, i1: Nat, i2: Nat) -> Real: ...
def tau(i0: Nat) -> Real: ...
def yd(i0: Nat) -> Real: ...
def klo(i0: Nat) -> Real: ...
def khi(i0: Nat) -> Real: ...
def kpt(i0: Nat) -> Real: ...
def rpd(i0: Nat, i1: Nat) -> Real: ...
def eA(i0: Nat, i1: Nat, i2: Nat) -> Real: ...
def es(i0: Nat) -> Real: ...
def ecd(i0: Nat) -> Real: ...
def psg(i0: Nat) -> Real: ...
def sq(x: Real) -> Real:
    return x*x
def p32(x: Real) -> Real:
    return x*sqrt(x)
def kk(t: Real, s: Real, d: Real) -> Real:
    x=1/(1+t*s)
    return p32(x)*exp(-(t*x*d))
hp=sqrt(pi)/2
def bo1(y: Real) -> Real:
    return hp*erf(y)/y
def bo(x: Real) -> Real:
    return boys(0,x) if x<0.000001 else bo1(sqrt(x))
def ov(a: Real, b: Real, d: Real) -> Real:
    return p32(pi/(a+b))*exp(-(a*b/(a+b)*d))
def ae(i: Nat) -> Real:
    return max(0.001,aed(i))
@table(nP())
def al(i: Nat) -> Real:
    return ae(shell(i))
def dd(i: Nat, j: Nat) -> Real:
    return sum(sq(cen(i,k)-cen(j,k)) for k in range(3))
def pc(i: Nat, j: Nat, k: Nat) -> Real:
    return (al(i)*cen(i,k)+al(j)*cen(j,k))/(al(i)+al(j))
@table(nP(),nP())
def Sm(i: Nat, j: Nat) -> Real:
    return ov(al(i),al(j),dd(i,j))
nV=nN()+nN()+nQ()+1
cc=0.5-24*hardy()-theta()
@table(nV)
def ve(m: Nat) -> Real:
    return ne(m) if m<nN() else ne(m-nN()) if m<nN()+nN() else we(qlab(m-(nN()+nN()))) if m<nN()+nN()+nQ() else 0
@table(nV,3)
def vp(m: Nat, k: Nat) -> Real:
    return (2.643 if k==2 else 0) if m<nN() else (-5.286 if k==2 else 0) if m<nN()+nN() else qp(m-(nN()+nN()),k) if m<nN()+nN()+nQ() else 0
@table(nV)
def vc(m: Nat) -> Real:
    return 4*nco(m) if m<nN() else 2*nco(m-nN()) if m<nN()+nN() else -(wco(qlab(m-(nN()+nN())))*qc(m-(nN()+nN()))) if m<nN()+nN()+nQ() else eps()+delta()
@table(nP())
def fw(j: Nat) -> Real:
    return max(0,fwd(j)) if j<nC() else 0
assert 0<theta() and 0<delta() and 0<cc and 0<hardy() and hardy()<1 and nU()<=nP() and nC()<=nP() and all(0<=ve(m) for m in range(nV)) and all(0<=ne(m) and 0<=nco(m) for m in range(nN())) and all(0<we(m) and 0<=wco(m) for m in range(nW())) and all(qlab(m)<nW() for m in range(nQ())) and all(0<=re(m) for m in range(nR()))
# Bounds of a Gaussian on an interval, where an end beyond 1000 stands for infinity
def gl(a: Real, c: Real, l: Real, h: Real) -> Real:
    return 1 if a<=0 else 0 if l<=-1000 or 1000<=h else exp(-(a*sq(max(c-l,h-c))))
def gu(a: Real, c: Real, l: Real, h: Real) -> Real:
    return exp(-(a*sq(max(0,max(l-c,c-h)))))
def gb(w: Real, a: Real, c: Real, l: Real, h: Real) -> Real:
    return gl(a,c,l,h) if 0<=w else gu(a,c,l,h)
# Sparse matrices
@table(nZ()+nB())
def sval(i: Nat) -> Real:
    return zval(i) if i<nZ() else bval(bst(sidx(i))+max(bloc(sidx(i)),brow(i-nZ()))*(max(bloc(sidx(i)),brow(i-nZ()))+1)//2+min(bloc(sidx(i)),brow(i-nZ())))
@table(nH(),nP())
def Ch(h: Nat, k: Nat) -> Real:
    return sum(sval(sst(6,h)+t_)*(real(1) if sidx(sst(6,h)+t_)==k else 0) for t_ in range(slen(6,h)))
@table(nM(),nP())
def Cm(p: Nat, k: Nat) -> Real:
    return sum(sval(sst(7,p)+t_)*Ch(sidx(sst(7,p)+t_),k) for t_ in range(slen(7,p)))
@table(nM(),nP())
def CS(p: Nat, j: Nat) -> Real:
    return sum(Cm(p,k)*Sm(k,j) for k in range(nP()))
@table(nM(),nM())
def So(p: Nat, q: Nat) -> Real:
    return sum(Cm(q,j)*CS(p,j) for j in range(nP()))
mm=nM()*nM()
assert all(sidx(sst(6,i)+t)<nG() for i in range(nH()) for t in range(slen(6,i))) and all(sidx(sst(7,i)+t)<nH() for i in range(nM()) for t in range(slen(7,i))) and nG()<=nP() and all(to(k)+tm(k)<=nP() and 0<tau(k) for k in range(2))
# Radial inequalities
def rp(c: Nat, i: Nat) -> Real:
    return rpd(c,i//256)+(rpd(c,i//256+1)-rpd(c,i//256))*(i%256)/256
def iv(h: Real) -> Real:
    return 0 if 1000<=h else 1/h
def nuok(l: Real, h: Real) -> Nat:
    return 0 if h<=hardy() or (0<l and 1/l<=sum(nco(m)*gl(ne(m),0,l,h) for m in range(nN()))+hardy()*sq(iv(h))) else 1
def rhok(l: Real, h: Real) -> Nat:
    r=sum(rco(m)*gb(rco(m),re(m),0,l,h) for m in range(nR()))
    return 0 if 0<r and 1<=r*(iv(h)+eta()-sum(wco(m)*gu(we(m),0,l,h) for m in range(nW()))) else 1
assert rp(0,0)<=0 and 1000<=rp(0,rn(0)) and all(nuok(rp(0,i),rp(0,i+1))==0 for i in range(rn(0)))
assert rp(1,0)<=0 and 1000<=rp(1,rn(1)) and all(rhok(rp(1,i),rp(1,i+1))==0 for i in range(rn(1)))
# Inequalities between sums of Gaussians in space, by subdivision
nL=nC()+nV
def ka(m: Nat) -> Real:
    return al(m) if m<nC() else ve(m-nC())
def kc(m: Nat, k: Nat) -> Real:
    return cen(m,k) if m<nC() else vp(m-nC(),k)
@table(2,nL)
def kw(c: Nat, m: Nat) -> Real:
    return (fw(m) if m<nC() else -vc(m-nC())) if c==0 else (-(fw(m)/(2*al(m))) if m<nC() else 0)
@table(2,3,nI(),nL)
def kt(c: Nat, k: Nat, i: Nat, m: Nat) -> Real:
    return gb(kw(c,m),ka(m),kc(m,k),klo(i),khi(i))*(kw(c,m) if k==0 else 1)
@table(2,3,nI(),nL)
def kf(c: Nat, k: Nat, i: Nat, m: Nat) -> Nat:
    d=ka(m)*sq(max(kc(m,k)-klo(i),khi(i)-kc(m,k)))
    return 0 if kw(c,m)<0 else 7 if kw(c,m)<=0 else sum(1 if t+1.0001<d else 0 for t in range(7))
def kwd(i: Nat) -> Real:
    return khi(i)-klo(i)
def bad(c: Nat, d: Nat, i: Nat, j: Nat, k: Nat) -> Nat:
    return 0 if (0 if c==0 else -theta())<=sum(0 if 7<=kf(c,0,i,m)+kf(c,1,j,m)+kf(c,2,k,m) else kt(c,0,i,m)*kt(c,1,j,m)*kt(c,2,k,m) for m in range(nL)) else 1 if d==0 else bad(c,d-1,kl(i),j,k)+bad(c,d-1,kr(i),j,k) if max(kwd(j),kwd(k))<=kwd(i) else bad(c,d-1,i,kl(j),k)+bad(c,d-1,i,kr(j),k) if kwd(k)<=kwd(j) else bad(c,d-1,i,j,kl(k))+bad(c,d-1,i,j,kr(k))
assert all(kl(i)<nI() and kr(i)<nI() and klo(kl(i))<=klo(i) and klo(kr(i))<=khi(kl(i)) and khi(i)<=khi(kr(i)) for i in range(nI())) and all(abs(kc(m,k))<=1000 for m in range(nL) for k in range(3)) and kpt(0)<=-1000 and 1000<=kpt(nO()) and nO()<=nI() and all(klo(i)==kpt(i) and khi(i)==kpt(i+1) for i in range(nO()))
assert all(bad(c,150,i,j,k)==0 for i in range(nO()) for j in range(nO()) for k in range(nO()) for c in range(2))
# Multipliers of the two G conditions and the Q condition
@table(3,mm+1,mm+1)
def Yh(c: Nat, i: Nat, j: Nat) -> Real:
    return sum(yd(yst(c,i)+t)*yd(yst(c,j)+t) for t in range(min(yrk(c,i),yrk(c,j))))+(0.00000000001 if i==j else 0) if j<=i and ycl(i)==ycl(j) else 0
def Ym(c: Nat, i: Nat, j: Nat) -> Real:
    return Yh(c,max(i,j),min(i,j))
def Y4(c: Nat, p: Nat, q: Nat, r: Nat, s: Nat) -> Real:
    return Ym(c,p*nM()+q,r*nM()+s)
assert psd(mm+1,lambda i,j:Ym(0,i,j)) and psd(mm,lambda i,j:Ym(1,i,j)) and psd(mm,lambda i,j:Ym(2,i,j))
def X4(p: Nat, q: Nat, r: Nat, s: Nat) -> Real:
    return Y4(0,r,p,q,s)-2*Y4(1,s,p,q,r)-Y4(1,r,p,q,s)+Y4(2,r,s,p,q)
@table(nM(),nM())
def X1(q: Nat, s: Nat) -> Real:
    return Ym(0,mm,q*nM()+s)+Ym(0,q*nM()+s,mm)+sum(So(p,r)*(Y4(0,p,q,r,s)+3*Y4(1,p,q,r,s)-2*Y4(2,p,q,r,s)-2*Y4(2,q,p,s,r)+Y4(2,p,q,s,r)+Y4(2,q,p,r,s)) for p in range(nM()) for r in range(nM()))
X0=Ym(0,mm,mm)+sum(Y4(2,p,q,r,s)*(4*So(p,r)*So(q,s)-2*So(p,s)*So(q,r)) for p in range(nM()) for q in range(nM()) for r in range(nM()) for s in range(nM()))
def qq(m: Nat, a: Nat) -> Real:
    return qc(a) if qlab(a)==m else 0
E0=sum(wco(m)*(3+sum(qq(m,a)*qq(m,b)*exp(-(we(m)*sum(sq(qp(a,k)-qp(b,k)) for k in range(3)))) for a in range(nQ()) for b in range(nQ()))/2) for m in range(nW()))
assert -17.656207<=show(8/7.929-15*eta()+6*eps()-E0-X0)
# Pair functions outside the orbital space
def tA(k: Nat, a: Nat, b: Nat) -> Real:
    return tAd(k,max(a,b),min(a,b))
def tB(k: Nat, a: Nat, b: Nat) -> Real:
    return tBd(k,max(a,b),min(a,b))
def tX(k: Nat, a: Nat, b: Nat) -> Real:
    return (tA(k,a,b) if b<tm(k) else 2*tc(k,a) if b==tm(k)+a else 0) if a<tm(k) else (0 if b<tm(k) else tB(k,a-tm(k),b-tm(k)))
@table(2,nD(),nM())
def tS(k: Nat, a: Nat, q: Nat) -> Real:
    return CS(q,to(k)+a)+sum(tp(k,a,p)*So(p,q) for p in range(nM()))
def tG(k: Nat, a: Nat, b: Nat) -> Real:
    return Sm(to(k)+a,to(k)+b)+sum(tp(k,a,p)*CS(p,to(k)+b) for p in range(nM()))+sum(tp(k,b,q)*tS(k,a,q) for q in range(nM()))
assert all(psd(tm(k)+tm(k),lambda a,b:tX(k,a,b)) and psd(tm(k),lambda a,b:tB(k,a,b)) and sum(tB(k,a,b)*tG(k,a,b) for a in range(tm(k)) for b in range(tm(k)))<=tau(k) for k in range(2))
# The one-electron inequality
def Dm(i: Nat, j: Nat) -> Real:
    m=al(i)*al(j)/(al(i)+al(j))
    return Sm(i,j)*m*(6-4*m*dd(i,j))
def Jm(i: Nat, j: Nat) -> Real:
    m=al(i)*al(j)/(al(i)+al(j))
    return p32(pi/(al(i)+al(j)))/(2*m)*bo(m*dd(i,j))
def d3(x: Real, y: Real, z: Real, u: Real, v: Real, w: Real) -> Real:
    return sq(x-u)+sq(y-v)+sq(z-w)
@table(nU(),nU())
def Vm(i: Nat, j: Nat) -> Real:
    s=1/(al(i)+al(j))
    x=pc(i,j,0)
    y=pc(i,j,1)
    z=pc(i,j,2)
    return Sm(i,j)*sum(vc(m)*kk(ve(m),s,d3(x,y,z,vp(m,0),vp(m,1),vp(m,2))) for m in range(nV))
@table(nV,nV,3)
def wp(m: Nat, n: Nat, k: Nat) -> Real:
    return 0 if ve(m)+ve(n)<=0 else (ve(m)*vp(m,k)+ve(n)*vp(n,k))/(ve(m)+ve(n))
@table(nV,nV)
def ww(m: Nat, n: Nat) -> Real:
    return vc(m)*vc(n)*(1 if ve(m)+ve(n)<=0 else exp(-(ve(m)*ve(n)/(ve(m)+ve(n))*sum(sq(vp(m,k)-vp(n,k)) for k in range(3)))))*(1 if n==m else 2)
def V2(i: Nat, j: Nat) -> Real:
    s=1/(al(i)+al(j))
    x=pc(i,j,0)
    y=pc(i,j,1)
    z=pc(i,j,2)
    return Sm(i,j)*sum(ww(m,n)*kk(ve(m)+ve(n),s,d3(x,y,z,wp(m,n,0),wp(m,n,1),wp(m,n,2))) for m in range(nV) for n in range(m+1))
@table(nU(),nU())
def V2h(i: Nat, j: Nat) -> Real:
    return V2(i,j) if j<=i else 0
@table(nP())
def Fn(j: Nat) -> Real:
    return fw(j)/p32(pi/al(j))
def Nuu(i: Nat, j: Nat) -> Real:
    return sum(Fn(k)*Sm(i,k)*Sm(j,k) for k in range(nP()))-Vm(i,j)+(theta()+theta()*theta()/cc)*Dm(i,j)+V2h(max(i,j),min(i,j))/delta()
nz=nU()+nU()+nP()
@table(nz,nz)
def N1(i: Nat, j: Nat) -> Real:
    return (Nuu(i,j) if j<nU() else -2/delta()*Vm(i,j-nU()) if j<nU()+nU() else -2*theta()/cc*Sm(i,j-(nU()+nU()))) if i<nU() else (0 if j<nU() else Sm(i-nU(),j-nU())/delta() if j<nU()+nU() else 0) if i<nU()+nU() else (0 if j<nU()+nU() else Jm(i-(nU()+nU()),j-(nU()+nU()))/cc)
def L1(i: Nat, j: Nat) -> Real:
    return Fn(j)*Sm(i,j) if i<nU() else (-1 if i-nU()==j else 0) if i<nU()+nU() else (real(1) if i-(nU()+nU())==j else 0)
@table(nz,nz)
def K1a(i: Nat, k: Nat) -> Real:
    return sum(sval(sst(2,i)+t_)*N1(sidx(sst(2,i)+t_),k) for t_ in range(slen(2,i)))
@table(nP(),nz)
def K1b(i: Nat, k: Nat) -> Real:
    return sum(sval(sst(1,i)+t_)*K1a(sidx(sst(1,i)+t_),k) for t_ in range(slen(1,i)))
@table(nz,nP())
def K1c(k: Nat, j: Nat) -> Real:
    return 2*L1(k,j)-sum(sval(sst(0,j)+t_)*K1b(sidx(sst(0,j)+t_),k) for t_ in range(slen(0,j)))
@table(nz,nP())
def K1d(i: Nat, j: Nat) -> Real:
    return sum(sval(sst(2,i)+t_)*K1c(sidx(sst(2,i)+t_),j) for t_ in range(slen(2,i)))
@table(nP(),nP())
def K1e(i: Nat, j: Nat) -> Real:
    return sum(sval(sst(1,i)+t_)*K1d(sidx(sst(1,i)+t_),j) for t_ in range(slen(1,i)))
def K1f(i: Nat, j: Nat) -> Real:
    return sum(sval(sst(0,i)+t_)*K1e(sidx(sst(0,i)+t_),j) for t_ in range(slen(0,i)))
assert all(sidx(sst(0,i)+t)<nP() for i in range(nP()) for t in range(slen(0,i))) and all(sidx(sst(1,i)+t)<nz for i in range(nP()) for t in range(slen(1,i))) and all(sidx(sst(2,i)+t)<nz for i in range(nz) for t in range(slen(2,i)))
@table(nP(),nM())
def XC(j: Nat, p: Nat) -> Real:
    return sum(X1(p,q)*Cm(q,j) for q in range(nM()))
@table(2,nP(),nD())
def tQ(k: Nat, j: Nat, a: Nat) -> Real:
    return (real(1) if to(k)+a==j else 0)-sum(tp(k,a,p)*Cm(p,j) for p in range(nM()))
@table(2,nP(),nD())
def tAQ(k: Nat, j: Nat, a: Nat) -> Real:
    return sum(tA(k,a,b)*tQ(k,j,b) for b in range(tm(k)))
assert psd(nP(),lambda i,j:K1f(i,j)-(Fn(i) if i==j else 0)-sum(Cm(p,i)*XC(j,p) for p in range(nM()))-sum(tQ(k,i,a)*tAQ(k,j,a) for k in range(2) for a in range(tm(k))))
# The two-electron inequality
nGG=nG()*(nG()+1)//2
nHH=nH()*(nH()+1)//2
assert nH()<=nG() and all((pa(pk(a,b))==a and pb(pk(a,b))==b) or (pa(pk(a,b))==b and pb(pk(a,b))==a) for a in range(nG()) for b in range(nG()))
def eri(a: Nat, b: Nat, c: Nat, d: Nat) -> Real:
    s=1/(al(a)+al(b))+1/(al(c)+al(d))
    r=sum(sq(pc(a,b,k)-pc(c,d,k)) for k in range(3))
    return Sm(a,b)*Sm(c,d)*sum(rco(m)*kk(re(m),s,r) for m in range(nR()))
def ex(a: Nat, b: Nat, c: Nat, d: Nat, m: Nat) -> Real:
    return 1/(1+re(m)*(1/(ae(a)+ae(b))+1/(ae(c)+ae(d))))
@table(nS(),nS(),nS(),nS(),nR())
def e1(a: Nat, b: Nat, c: Nat, d: Nat, m: Nat) -> Real:
    return rco(m)*p32(ex(a,b,c,d,m))
@table(nS(),nS(),nS(),nS(),nR())
def e2(a: Nat, b: Nat, c: Nat, d: Nat, m: Nat) -> Real:
    return -(re(m)*ex(a,b,c,d,m))
@table(nG(),nG(),3)
def pct(a: Nat, b: Nat, k: Nat) -> Real:
    return pc(a,b,k)
def erf4(a: Nat, b: Nat, c: Nat, d: Nat) -> Real:
    r=sum(sq(pct(a,b,k)-pct(c,d,k)) for k in range(3))
    return Sm(a,b)*Sm(c,d)*sum(e1(shell(a),shell(b),shell(c),shell(d),m)*exp(e2(shell(a),shell(b),shell(c),shell(d),m)*r) for m in range(nR()))
@table(nGG,nGG)
def R0(i: Nat, j: Nat) -> Real:
    return erf4(pa(i),pb(i),pa(j),pb(j)) if j<=i else 0
@table(nHH,nGG)
def R1(i: Nat, j: Nat) -> Real:
    return sum(sval(sst(6,pa(i))+t_)*sum(sval(sst(6,pb(i))+u_)*R0(max(pk(sidx(sst(6,pa(i))+t_),sidx(sst(6,pb(i))+u_)),j),min(pk(sidx(sst(6,pa(i))+t_),sidx(sst(6,pb(i))+u_)),j)) for u_ in range(slen(6,pb(i)))) for t_ in range(slen(6,pa(i))))
@table(nHH,nHH)
def R2(i: Nat, j: Nat) -> Real:
    return sum(sval(sst(6,pa(j))+t_)*sum(sval(sst(6,pb(j))+u_)*R1(i,pk(sidx(sst(6,pa(j))+t_),sidx(sst(6,pb(j))+u_))) for u_ in range(slen(6,pb(j)))) for t_ in range(slen(6,pa(j))))
@table(nHH,nM(),nH())
def R3(i: Nat, q: Nat, b: Nat) -> Real:
    return sum(sval(sst(7,q)+t_)*R2(i,pk(sidx(sst(7,q)+t_),b)) for t_ in range(slen(7,q)))
@table(nHH,nM(),nM())
def R4(i: Nat, q: Nat, s: Nat) -> Real:
    return sum(sval(sst(7,s)+t_)*R3(i,q,sidx(sst(7,s)+t_)) for t_ in range(slen(7,s)))
@table(nM(),nH(),nM(),nM())
def R5(p: Nat, b: Nat, q: Nat, s: Nat) -> Real:
    return sum(sval(sst(7,p)+t_)*R4(pk(sidx(sst(7,p)+t_),b),q,s) for t_ in range(slen(7,p)))
def R6(p: Nat, r: Nat, q: Nat, s: Nat) -> Real:
    return sum(sval(sst(7,r)+t_)*R5(p,sidx(sst(7,r)+t_),q,s) for t_ in range(slen(7,r)))
@table(2,nG(),nG())
def T0(k: Nat, b: Nat, d: Nat) -> Real:
    return sum(tc(k,a)*eri(to(k)+a,b,to(k)+a,d) for a in range(tm(k)))
@table(2,nH(),nH())
def T1(k: Nat, b: Nat, d: Nat) -> Real:
    return sum(sval(sst(6,b)+t_)*sum(sval(sst(6,d)+u_)*T0(k,sidx(sst(6,b)+t_),sidx(sst(6,d)+u_)) for u_ in range(slen(6,d))) for t_ in range(slen(6,b)))
@table(2,nM(),nM())
def T2(k: Nat, p: Nat, q: Nat) -> Real:
    return sum(sval(sst(7,p)+t_)*sum(sval(sst(7,q)+u_)*T1(k,sidx(sst(7,p)+t_),sidx(sst(7,q)+u_)) for u_ in range(slen(7,q))) for t_ in range(slen(7,p)))
@table(2,2)
def TT(k: Nat, l: Nat) -> Real:
    return sum(tc(k,a)*sum(tc(l,b)*eri(to(k)+a,to(l)+b,to(k)+a,to(l)+b) for b in range(tm(l))) for a in range(tm(k)))
@table(mm+2,mm+2)
def N2(i: Nat, j: Nat) -> Real:
    return (R6(i//nM(),j//nM(),i%nM(),j%nM()) if j<mm else T2(j-mm,i//nM(),i%nM())) if i<mm else (T2(i-mm,j//nM(),j%nM()) if j<mm else TT(i-mm,j-mm))
def L2(i: Nat, j: Nat) -> Real:
    return real(1) if i==j else 0
@table(mm+2,mm+2)
def K2a(i: Nat, k: Nat) -> Real:
    return sum(sval(sst(5,i)+t_)*N2(sidx(sst(5,i)+t_),k) for t_ in range(slen(5,i)))
@table(mm+2,mm+2)
def K2b(i: Nat, k: Nat) -> Real:
    return sum(sval(sst(4,i)+t_)*K2a(sidx(sst(4,i)+t_),k) for t_ in range(slen(4,i)))
@table(mm+2,mm+2)
def K2c(k: Nat, j: Nat) -> Real:
    return 2*L2(k,j)-sum(sval(sst(3,j)+t_)*K2b(sidx(sst(3,j)+t_),k) for t_ in range(slen(3,j)))
@table(mm+2,mm+2)
def K2d(i: Nat, j: Nat) -> Real:
    return sum(sval(sst(5,i)+t_)*K2c(sidx(sst(5,i)+t_),j) for t_ in range(slen(5,i)))
@table(mm+2,mm+2)
def K2e(i: Nat, j: Nat) -> Real:
    return sum(sval(sst(4,i)+t_)*K2d(sidx(sst(4,i)+t_),j) for t_ in range(slen(4,i)))
def K2f(i: Nat, j: Nat) -> Real:
    return sum(sval(sst(3,i)+t_)*K2e(sidx(sst(3,i)+t_),j) for t_ in range(slen(3,i)))
assert all(sidx(sst(3,i)+t)<mm+2 for i in range(mm+2) for t in range(slen(3,i))) and all(sidx(sst(4,i)+t)<mm+2 for i in range(mm+2) for t in range(slen(4,i))) and all(sidx(sst(5,i)+t)<mm+2 for i in range(mm+2) for t in range(slen(5,i)))
@table(2,mm+2)
def tv(k: Nat, i: Nat) -> Real:
    return -sum(tc(k,a)*tp(k,a,i//nM())*tp(k,a,i%nM()) for a in range(tm(k))) if i<mm else real(1) if i==mm+k else 0
def X2(i: Nat, j: Nat) -> Real:
    return X4(i//nM(),i%nM(),j//nM(),j%nM())+X4(i%nM(),i//nM(),j%nM(),j//nM()) if i<mm and j<mm else 0
assert psd(mm+2,lambda i,j:K2f(i,j)-X2(i,j)+sum(2/tau(k)*tv(k,i)*tv(k,j) for k in range(2)))
def swp(i0: Nat, i1: Nat) -> Nat: ...
# The trial function
@table(nK(),6)
def eb(a: Nat, i: Nat) -> Real:
    return sum(eA(a,i,j)*es(j) for j in range(6))
@table(nK())
def ec(a: Nat) -> Real:
    return ecd(a)*exp(-sum(eb(a,i)*es(i) for i in range(6)))
assert all(psd(6,lambda i,j:eA(a,i,j)-(0.000001 if i==j else 0)) and all(eA(a,i,j)==eA(a,j,i) for i in range(6) for j in range(6)) for a in range(nK()))
assert 0<nE() and all(all(perm(p,i)<6 and pinv(p,i)<6 and pinv(p,perm(p,i))==i and perm(p,pinv(p,i))==i for i in range(6)) and all(pmul(p,q)<nE() and psg(q)==psg(p)*psg(pmul(p,q)) and all(perm(pmul(p,q),i)==perm(p,perm(q,i)) for i in range(6)) and all(q==r or pmul(p,q)!=pmul(p,r) for r in range(nE())) for q in range(nE())) and psg(p)*psg(p)==1 for p in range(nE()))
assert all(i==j or i//3!=j//3 or (psg(swp(i,j))==-1 and swp(i,j)<nE() and all(perm(swp(i,j),k)==(j if k==i else i if k==j else k) for k in range(6))) for i in range(6) for j in range(6))
def cb(s: Real, m: Real) -> Real:
    return bo(sq(m)/s)/(hp*sqrt(s))
eup=-17.56605
def elem(a: Nat, b: Nat, p: Nat) -> Real:
    @table(6,6)
    def C(i: Nat, j: Nat) -> Real:
        return eA(a,i,j)+eA(b,pinv(p,i),pinv(p,j))
    def u0(i: Nat, j: Nat) -> Real:
        return real(1) if i==j else 0
    @table(6)
    def r0(j: Nat) -> Real:
        return 0 if j<0 else sum(C(0,i)*u0(i,j) for i in range(j+1))
    @table(6,6)
    def u1(i: Nat, j: Nat) -> Real:
        return u0(i,j)-r0(j)/r0(0)*u0(i,0) if 0<j and i<=0 else u0(i,j)
    @table(6)
    def r1(j: Nat) -> Real:
        return 0 if j<1 else sum(C(1,i)*u1(i,j) for i in range(j+1))
    @table(6,6)
    def u2(i: Nat, j: Nat) -> Real:
        return u1(i,j)-r1(j)/r1(1)*u1(i,1) if 1<j and i<=1 else u1(i,j)
    @table(6)
    def r2(j: Nat) -> Real:
        return 0 if j<2 else sum(C(2,i)*u2(i,j) for i in range(j+1))
    @table(6,6)
    def u3(i: Nat, j: Nat) -> Real:
        return u2(i,j)-r2(j)/r2(2)*u2(i,2) if 2<j and i<=2 else u2(i,j)
    @table(6)
    def r3(j: Nat) -> Real:
        return 0 if j<3 else sum(C(3,i)*u3(i,j) for i in range(j+1))
    @table(6,6)
    def u4(i: Nat, j: Nat) -> Real:
        return u3(i,j)-r3(j)/r3(3)*u3(i,3) if 3<j and i<=3 else u3(i,j)
    @table(6)
    def r4(j: Nat) -> Real:
        return 0 if j<4 else sum(C(4,i)*u4(i,j) for i in range(j+1))
    @table(6,6)
    def u5(i: Nat, j: Nat) -> Real:
        return u4(i,j)-r4(j)/r4(4)*u4(i,4) if 4<j and i<=4 else u4(i,j)
    @table(6)
    def v(j: Nat) -> Real:
        return 1/sum(C(j,i)*u5(i,j) for i in range(j+1))
    @table(6)
    def be(j: Nat) -> Real:
        return sum((eb(a,i)+eb(b,pinv(p,i)))*u5(i,j) for i in range(j+1))
    @table(6)
    def mu(j: Nat) -> Real:
        return be(j)*v(j)
    @table(6,6)
    def w1(k: Nat, j: Nat) -> Real:
        return sum(eA(a,k,i)*u5(i,j) for i in range(j+1))
    @table(6,6)
    def w2(k: Nat, j: Nat) -> Real:
        return sum(eA(b,pinv(p,k),pinv(p,i))*u5(i,j) for i in range(j+1))
    @table(6)
    def m(i: Nat) -> Real:
        return sum(u5(i,j)*mu(j) for j in range(6))
    @table(6)
    def s(i: Nat) -> Real:
        return sum(sq(u5(i,j))*v(j) for j in range(6))
    kin=sum(3*sum(w1(k,j)*w2(k,j)*v(j) for j in range(6))+2*(sum(w1(k,j)*mu(j) for j in range(6))-eb(a,k))*(sum(w2(k,j)*mu(j) for j in range(6))-eb(b,pinv(p,k))) for k in range(6))
    pot=sum(sum(cb(sum(sq(u5(i,j)-u5(k,j))*v(j) for j in range(6)),m(i)-m(k)) for k in range(i))-(2*cb(s(i),m(i)+5.286)+4*cb(s(i),m(i)-2.643)) for i in range(6))
    return exp(sum(be(j)*mu(j) for j in range(6)))*prod(p32(pi*v(j)) for j in range(6))*(kin+pot+(8/7.929-eup))
assert show(sum(ec(a)*ec(b)*sum(psg(p)*elem(a,b,p) for p in range(nE()))*(1 if b==a else 2) for a in range(nK()) for b in range(a+1)))<0
```

The certificate's arrays, by value or by size: nP = 1693; nU = 411; nC = 1111; nG = 131; nH = 88; nM = 58; nS = 27; nN = 30; nW = 3; nQ = 12; nR = 16; nI = 2206; nO = 24; nE = 72; nD = 366; shell: 1693; aed: 1589; cen: 1693 × 3; qlab = [0, 0, 0, 0, 0, 0, 0, 0, 1, 1, 2, 2]; qc: 12; qp: 12 × 3; fwd: 1111; ne: 30; nco: 30; we = [0.0067700347398543205, 0.000947804863579605, 0.00012186062531737776]; wco = [0.08910000000000001, 0.03375, 0.012150000000000001]; re: 16; rco: 16; theta = 0.28686628858121144; delta = 0.03; hardy = 5e-07; eta = 0.002; eps = -0.18; kl: 2206; kr: 2206; klo: 2206; khi: 2206; kpt: 25; pa: 8646; pb: 8646; pk: 131 × 131; tm = [216, 366]; to = [1111, 1327]; tc: 2 × 366; tp: 2 × 366 × 58; tAd: 2 × 366 × 366; tBd: 2 × 366 × 366; tau = [0.0065186490542995836, 0.015005758606206213]; sst: 8 × 3366; slen: 8 × 3366; sidx: 1877964; zval: 1199634; bval: 752556; bst: 3366; bloc: 3366; brow: 678330; nB = 678330; nZ = 1199634; ycl: 3365; yst: 3 × 3365; yrk: 3 × 3365; yd: 441963; rn = [857600, 8831744]; rpd: 2 × 34501; nK = 200; eA: 200 × 6 × 6; es = [2.643, 2.643, -5.286, 2.643, 2.643, -5.286]; ecd: 200; perm: 72 × 6; pinv: 72 × 6; psg: 72; pmul: 72 × 72; swp: 6 × 6.

The calls to `show` printed:

```text
[-17.65620695032023380809456 +/- 4.35e-24]
[-3.894140708864593770234338e-5 +/- 2.52e-27]
```

## Proof

Comments that start with `-->` or `/->` are Lean's own output: what is new in the first goal and its hypotheses before the next tactic, apart from very long entries. In them, … is a subterm that hasn't changed since that goal or hypothesis was last shown.

```lean
section
open MeasureTheory Finset Filter Topology Real Numerics
open scoped SchwartzMap
noncomputable section
set_option autoImplicit false
def ga (a : ℝ) (c x : Space) : ℝ := rexp (-(a * ‖x-c‖^2))
lemma ga_pos (a c x) : 0 < ga a c x := exp_pos _
lemma ga_le {a} (h : 0 ≤ a) (c x) : ga a c x ≤ 1 := by
  unfold ga; rw [exp_le_one_iff, neg_nonpos]; positivity
@[fun_prop] lemma ga_cont (a c) : Continuous (ga a c) := by unfold ga; fun_prop
lemma nsq (x : Space) : ‖x‖^2 = x 0^2 + x 1^2 + x 2^2 := by
  simp [EuclideanSpace.norm_sq_eq, Fin.sum_univ_three]
lemma inn (x y : Space) : inner ℝ x y = x 0*y 0 + x 1*y 1 + x 2*y 2 := by
  simp [PiLp.inner_apply, Fin.sum_univ_three, mul_comm]
@[simp] lemma sq_ (x : ℝ) : Numerics.sq x = x^2 := by unfold Numerics.sq; ring
lemma p32_mul {a : ℝ} (h : 0 ≤ a) (b) : p32 (a*b) = p32 a * p32 b := by
  unfold p32; rw [sqrt_mul h]; ring
lemma p32_pos {a : ℝ} (h : 0 < a) : 0 < p32 a := by unfold p32; positivity
lemma p32_eq {a : ℝ} (h : 0 < a) : a ^ (3/2:ℝ) = p32 a := by
  rw [show (3/2:ℝ) = 1+1/2 by norm_num, rpow_add h, rpow_one, p32, sqrt_eq_rpow]
lemma ga_int {a} (h : 0 < a) (c) : ∫ x, ga a c x = p32 (π/a) := by
  unfold ga
  rw [integral_sub_right_eq_self (fun x : Space => rexp (-(a*‖x‖^2))), ← p32_eq (by positivity)]
  simpa using GaussianFourier.integral_rexp_neg_mul_sq_norm (V := Space) h
lemma ga_I {a} (h : 0 < a) (c) : Integrable (ga a c) :=
  .of_integral_ne_zero (by rw [ga_int h]; exact (p32_pos (by positivity)).ne')
def mid (a b : ℝ) (c d : Space) : Space := (a+b)⁻¹ • (a•c+b•d)
lemma ga_mul {a b} (h : 0 < a+b) (c d x) : ga a c x * ga b d x = rexp (-(a*b/(a+b)*‖c-d‖^2)) * ga (a+b) (mid a b c d) x := by
  simp only [ga, ← exp_add, nsq, mid]; congr 1; simp; field_simp; ring
lemma ga_ov {a b} (h : 0 < a+b) (c d) : ∫ x, ga a c x * ga b d x = ov a b (‖c-d‖^2) := by
  simp_rw [ga_mul h, integral_const_mul, ga_int h, ov]; ring
@[simp] lemma kk0 (s d) : kk 0 s d = 1 := by simp [kk, p32]

structure Law {X} [MeasureSpace X] (G : X → ℝ) (L : X → Space) (Z s : ℝ) (m : Space) : Prop where
  p : ∀ x, 0 ≤ G x
  mG : Measurable G
  mL : Measurable L
  I : Integrable G
  s0 : 0 ≤ s
  e : ∀ t, 0 ≤ t → ∀ c, ∫ x, G x * ga t c (L x) = Z * kk t s (‖m-c‖^2)
section
variable {X X' : Type} [MeasureSpace X] [MeasureSpace X'] {G : X → ℝ} {L : X → Space} {Z s : ℝ} {m : Space}
lemma I_ga (h : Integrable G) (hL : Measurable L) {t} (ht : 0 ≤ t) (c) : Integrable fun x => G x * ga t c (L x) :=
  h.mul_bdd (c := 1) (by apply Measurable.aestronglyMeasurable; fun_prop) (.of_forall fun x => by rw [norm_of_nonneg (ga_pos ..).le]; /-> ⊢ ga t c (L x) ≤ 1 -/ exact ga_le ht ..)
lemma Law.z (h : Law G L Z s m) : ∫ x, G x = Z := by simpa [ga] using h.e 0 le_rfl 0
lemma law_ga {a} (h : 0 < a) (c) : Law (ga a c) (fun x => x) (p32 (π/a)) (1/a) c := by
  refine ⟨fun _ => (ga_pos ..).le, by fun_prop, by fun_prop, ga_I h c, by positivity, fun t ht d => ?_⟩
  --> t : ℝ;  ht : 0 ≤ t;  d : Space
  --> ⊢ ∫ (x : Space), ga a c x * ga t d x = p32 (π / a) * kk t (1 / a) (‖c - d‖ ^ 2)
  rw [ga_ov (by positivity)]; simp only [ov, kk]; rw [← mul_assoc, ← p32_mul (by positivity)]
  --> ⊢ p32 (π / (a + t)) * rexp (-(a * t / (a + t) * ‖c - d‖ ^ 2)) = p32 (π / a * (1 / (1 + t * (1 / a)))) * rexp (-(t * (1 / (1 + t * (1 / a))) * ‖c - d‖ ^ 2))
  congr 2 <;> field_simp
lemma Law.mul (h : Law G L Z s m) {k} (hk : 0 ≤ k) : Law (fun x => k * G x) L (k*Z) s m :=
  ⟨fun x => mul_nonneg hk (h.p x), h.mG.const_mul k, h.mL, h.I.const_mul k, h.s0, fun t ht c => by simp_rw [mul_assoc, integral_const_mul, h.e t ht]⟩
lemma Law.smul (h : Law G L Z s m) (w : ℝ) : Law G (fun x => w • L x) Z (w^2*s) (w•m) := by
  refine ⟨h.p, h.mG, h.mL.const_smul w, h.I, by have := h.s0; positivity, fun t ht c => ?_⟩
  --> t : ℝ;  ht : 0 ≤ t;  c : Space
  --> ⊢ ∫ (x : X), G x * ga t c (w • L x) = Z * kk t (w ^ 2 * s) (‖w • m - c‖ ^ 2)
  by_cases hw : w = 0
  --> hw : w = 0
  · simp [hw, ga, kk, p32, integral_mul_const, h.z]
  --> hw : ¬w = 0
  have e (x : Space) : ‖w•x-c‖^2 = w^2*‖x-w⁻¹•c‖^2 := by simp [nsq]; /-> ⊢ (w * x.ofLp 0 - c.ofLp 0) ^ 2 + (w * x.ofLp 1 - c.ofLp 1) ^ 2 + (w * x.ofLp 2 - c.ofLp 2) ^ 2 = w ^ 2 * ((x.ofLp 0 - w⁻¹ * c.ofLp 0) ^ 2 + (x.ofLp 1 - w⁻¹ * c.ofLp 1) ^ 2 + (x.ofLp 2 - w⁻¹ * c.ofLp 2) ^ 2) -/ field_simp
  have := h.e (t*w^2) (by positivity) (w⁻¹•c)
  --> this : ∫ (x : X), G x * ga (t * w ^ 2) (w⁻¹ • c) (L x) = Z * kk (t * w ^ 2) s (‖m - w⁻¹ • c‖ ^ 2)
  simp only [ga, e, kk, mul_assoc] at this ⊢; rw [this]; congr 3; /-> this : ∫ (x : X), G x * rexp (-(t * (w ^ 2 * ‖L x - w⁻¹ • c‖ ^ 2))) = Z * (p32 (1 / (1 + t * (w ^ 2 * s))) * rexp (-(t * (w ^ 2 * (1 / (1 + t * (w ^ 2 * s)) * ‖m - w⁻¹ • c‖ ^ 2)))))  ⊢ -(t * (w ^ 2 * (1 / (1 + t * (w ^ 2 * s)) * ‖m - w⁻¹ • c‖ ^ 2))) = -(t * (1 / (1 + t * (w ^ 2 * s)) * (w ^ 2 * ‖m - w⁻¹ • c‖ ^ 2))) -/ ring
lemma Law.add [SFinite (volume : Measure X)] [SFinite (volume : Measure X')] {G' : X' → ℝ} {L' Z' s' m'} (h : Law G L Z s m) (k : Law G' L' Z' s' m') :
    Law (fun x : X × X' => G x.1 * G' x.2) (fun x => L x.1 + L' x.2) (Z*Z') (s+s') (m+m') := by
  have ⟨_, _, _, _, _, _⟩ := h
  --> p✝ : ∀ (x : X), 0 ≤ G x;  mG✝ : Measurable G;  mL✝ : Measurable L;  I✝ : Integrable G volume
  --> s0✝ : 0 ≤ s
  --> e✝ : ∀ (t : ℝ), 0 ≤ t → ∀ (c : Space), ∫ (x : X), G x * ga t c (L x) = Z * kk t s (‖m - c‖ ^ 2)
  have ⟨_, _, _, _, _, _⟩ := k
  --> p✝ : ∀ (x : X'), 0 ≤ G' x;  mG✝ : Measurable G';  mL✝ : Measurable L';  I✝ : Integrable G' volume
  --> s0✝ : 0 ≤ s'
  --> e✝ : ∀ (t : ℝ), 0 ≤ t → ∀ (c : Space), ∫ (x : X'), G' x * ga t c (L' x) = Z' * kk t s' (‖m' - c‖ ^ 2)
  have I : Integrable fun x : X × X' => G x.1 * G' x.2 := h.I.mul_prod k.I
  refine ⟨fun x => mul_nonneg (h.p _) (k.p _), by fun_prop, by fun_prop, I, by positivity, fun t ht c => ?_⟩
  --> t : ℝ;  ht : 0 ≤ t;  c : Space
  --> ⊢ ∫ (x : X × X'), G x.1 * G' x.2 * ga t c (L x.1 + L' x.2) = Z * Z' * kk t (s + s') (‖m + m' - c‖ ^ 2)
  refine (integral_prod _ (I_ga I (by fun_prop) ht c)).trans ?_
  --> ⊢ ∫ (x : X) (y : X'), G (x, y).1 * G' (x, y).2 * ga t c (L (x, y).1 + L' (x, y).2) = …
  have e (x y : Space) : x+y-c = y-(c-x) := by abel
  have e2 (x) : ∫ y, G x * G' y * ga t c (L x + L' y) = Z' * p32 (1/(1+t*s')) * (G x * ga (t*(1/(1+t*s'))) (c-m') (L x)) := by
    have := k.e t ht (c-L x)
    --> this : ∫ (x_1 : X'), G' x_1 * ga t (c - L x) (L' x_1) = Z' * kk t s' (‖m' - (c - L x)‖ ^ 2)
    simp only [ga, e, mul_assoc, integral_const_mul, kk] at this ⊢
    --> this : ∫ (x_1 : X'), G' x_1 * rexp (-(t * ‖L' x_1 - (c - L x)‖ ^ 2)) = Z' * (p32 (1 / (1 + t * s')) * rexp (-(t * (1 / (1 + t * s') * ‖m' - (c - L x)‖ ^ 2))))
    --> ⊢ G x * ∫ (a : X'), G' a * rexp (-(t * ‖L' a - (c - L x)‖ ^ 2)) = Z' * (p32 (1 / (1 + t * s')) * (G x * rexp (-(t * (1 / (1 + t * s') * ‖L x - (c - m')‖ ^ 2)))))
    rw [this, ← e, ← e, add_comm m']; /-> ⊢ G x * (Z' * (p32 (1 / (1 + t * s')) * rexp (-(t * (1 / (1 + t * s') * ‖L x + m' - c‖ ^ 2))))) = Z' * (p32 (1 / (1 + t * s')) * (G x * rexp (-(t * (1 / (1 + t * s') * ‖L x + m' - c‖ ^ 2))))) -/ ring
  simp only [e2]; rw [integral_const_mul, h.e _ (by positivity), ← e, add_comm m']
  --> ⊢ Z' * p32 (1 / (1 + t * s')) * (Z * kk (t * (1 / (1 + t * s'))) s (‖m + m' - c‖ ^ 2)) = …
  simp only [kk]
  --> ⊢ Z' * p32 (1 / (1 + t * s')) * (Z * (p32 (1 / (1 + t * (1 / (1 + t * s')) * s)) * rexp (-(t * (1 / (1 + t * s')) * (1 / (1 + t * (1 / (1 + t * s')) * s)) * ‖m + m' - c‖ ^ 2)))) = Z * Z' * (p32 (1 / (1 + t * (s + s'))) * rexp (-(t * (1 / (1 + t * (s + s'))) * ‖m + m' - c‖ ^ 2)))
  rw [show 1/(1+t*(s+s')) = 1/(1+t*s') * (1/(1+t*(1/(1+t*s'))*s)) by field_simp; ring, p32_mul (by positivity)]
  --> ⊢ … = Z * Z' * (p32 (1 / (1 + t * s')) * p32 (1 / (1 + t * (1 / (1 + t * s')) * s)) * rexp (-(t * (1 / (1 + t * s') * (1 / (1 + t * (1 / (1 + t * s')) * s))) * ‖m + m' - c‖ ^ 2)))
  simp only [mul_assoc]; /-> ⊢ Z' * (p32 (1 / (1 + t * s')) * (Z * (p32 (1 / (1 + t * (1 / (1 + t * s') * s))) * rexp (-(t * (1 / (1 + t * s') * (1 / (1 + t * (1 / (1 + t * s') * s)) * ‖m + m' - c‖ ^ 2))))))) = Z * (Z' * (p32 (1 / (1 + t * s')) * (p32 (1 / (1 + t * (1 / (1 + t * s') * s))) * rexp (-(t * (1 / (1 + t * s') * (1 / (1 + t * (1 / (1 + t * s') * s)) * ‖m + m' - c‖ ^ 2))))))) -/ ring
lemma Law.comp (h : Law G L Z s m) (e : X' ≃ᵐ X) (he : MeasurePreserving e) : Law (fun x => G (e x)) (fun x => L (e x)) Z s m :=
  ⟨fun _ => h.p _, h.mG.comp e.measurable, h.mL.comp e.measurable, he.integrable_comp_of_integrable h.I, h.s0, fun t ht c => (he.integral_comp' _).trans (h.e t ht c)⟩
lemma Law.mom (h : Law G L Z s m) (c) (I : Integrable fun x => G x * ‖L x-c‖^2) : ∫ x, G x * ‖L x-c‖^2 = Z*(3/2*s+‖m-c‖^2) := by
  have d0 (q : ℝ) : HasDerivAt (fun t => t*q) q 0 := hasDerivAt_mul_const q
  have d1 : HasDerivAt (fun t => 1/(1+t*s)) (-s) 0 := by simpa using! ((d0 s).const_add 1).inv (by simp)
  have d2 : HasDerivAt (fun t => Z*kk t s (‖m-c‖^2)) (-(Z*(3/2*s+‖m-c‖^2))) 0 :=
    (((d1.fun_mul (d1.sqrt (by simp))).fun_mul (((hasDerivAt_id' 0).fun_mul d1).mul_const (‖m-c‖^2)).fun_neg.exp).const_mul Z).congr_deriv (by simp; /-> ⊢ Z * (-s + -s / 2 + -‖m - c‖ ^ 2) = -(Z * (3 / 2 * s + ‖m - c‖ ^ 2)) -/ ring)
  rw [← neg_inj, ← integral_neg]
  --> ⊢ ∫ (a : X), -(G a * ‖L a - c‖ ^ 2) = -(Z * (3 / 2 * s + ‖m - c‖ ^ 2))
  refine tendsto_nhds_unique (Tendsto.congr' ?_ (tendsto_integral_filter_of_dominated_convergence (F := fun t x => t⁻¹*(G x*ga t c (L x)-G x)) _ ?_ ?_ I (.of_forall fun x => ?_))) d2.tendsto_slope_zero_right
  --> ⊢ (fun n => ∫ (a : X), n⁻¹ * (G a * ga n c (L a) - G a)) =ᶠ[𝓝[>] 0] fun t => t⁻¹ • (Z * kk (0 + t) s (‖m - c‖ ^ 2) - Z * kk 0 s (‖m - c‖ ^ 2))
  · filter_upwards [self_mem_nhdsWithin] with t (ht : 0 < t)
    --> t : ℝ;  ht : 0 < t  ⊢ ∫ (a : X), t⁻¹ * (G a * ga t c (L a) - G a) = …
    rw [integral_const_mul, integral_sub (I_ga h.I h.mL ht.le c) h.I, h.e t ht.le, h.z]; /-> ⊢ t⁻¹ * (Z * kk t s (‖m - c‖ ^ 2) - Z) = t⁻¹ • (Z * kk (0 + t) s (‖m - c‖ ^ 2) - Z * kk 0 s (‖m - c‖ ^ 2)) -/ simp
  --> ⊢ ∀ᶠ (n : ℝ) in 𝓝[>] 0, AEStronglyMeasurable (fun x => n⁻¹ * (G x * ga n c (L x) - G x)) volume
  · filter_upwards [self_mem_nhdsWithin] with t (ht : 0 < t) using (((I_ga h.I h.mL ht.le c).sub h.I).const_mul _).1
  --> ⊢ ∀ᶠ (n : ℝ) in 𝓝[>] 0, ∀ᵐ (a : X), ‖n⁻¹ * (G a * ga n c (L a) - G a)‖ ≤ G a * ‖L a - c‖ ^ 2
  · filter_upwards [self_mem_nhdsWithin] with t (ht : 0 < t)
    --> t : ℝ;  ht : 0 < t  ⊢ ∀ᵐ (a : X), ‖t⁻¹ * (G a * ga t c (L a) - G a)‖ ≤ G a * ‖L a - c‖ ^ 2
    refine .of_forall fun x => ?_
    --> x : X  ⊢ ‖t⁻¹ * (G x * ga t c (L x) - G x)‖ ≤ G x * ‖L x - c‖ ^ 2
    have a := ga_le ht.le c (L x); have b : _ ≤ ga t c (L x) := add_one_le_exp _; have := h.p x
    --> a : ga t c (L x) ≤ 1;  b : -(t * ‖L x - c‖ ^ 2) + 1 ≤ ga t c (L x);  this : 0 ≤ G x
    rw [norm_mul, norm_of_nonneg (by positivity), norm_of_nonpos (by nlinarith), inv_mul_le_iff₀ ht]; /-> ⊢ -(G x * ga t c (L x) - G x) ≤ t * (G x * ‖L x - c‖ ^ 2) -/ nlinarith
  --> x : X  ⊢ Tendsto (fun n => n⁻¹ * (G x * ga n c (L x) - G x)) (𝓝[>] 0) (𝓝 (-(G x * ‖L x - c‖ ^ 2)))
  · simpa [ga] using ((d0 (‖L x-c‖^2)).fun_neg.exp.const_mul (G x)).tendsto_slope_zero_right
lemma ton [SFinite (volume : Measure X)] {F : ℝ → X → ℝ} {φ : ℝ → ℝ} {h : X → ℝ} (m : Measurable (Function.uncurry F)) (p : ∀ t x, 0 ≤ F t x)
    (I : ∀ t, 0 < t → Integrable (F t)) (e : ∀ t, 0 < t → ∫ x, F t x = φ t) (J : IntegrableOn φ (Set.Ioi 0))
    (k : ∀ x, ∫ t in Set.Ioi 0, F t x = h x) : Integrable h ∧ ∫ x, h x = ∫ t in Set.Ioi 0, φ t := by
  have : Integrable (Function.uncurry F) ((volume.restrict (Set.Ioi 0)).prod volume) := by
    refine (integrable_prod_iff m.aestronglyMeasurable).2 ⟨ae_restrict_of_forall_mem measurableSet_Ioi I, J.congr_fun (fun t ht => ?_) measurableSet_Ioi⟩
    --> t : ℝ;  ht : t ∈ Set.Ioi 0  ⊢ φ t = ∫ (y : X), ‖Function.uncurry F (t, y)‖
    simp [abs_of_nonneg (p _ _), e t ht]
  refine ⟨by simpa [k] using this.integral_prod_right, ?_⟩
  --> ⊢ ∫ (x : X), h x = ∫ (t : ℝ) in Set.Ioi 0, φ t
  simp_rw [← k]; rw [← integral_integral_swap this]; /-> ⊢ ∫ (x : ℝ) in Set.Ioi 0, ∫ (y : X), F x y = ∫ (t : ℝ) in Set.Ioi 0, φ t -/ exact setIntegral_congr_fun measurableSet_Ioi e
lemma bo_eq (x) : bo x = ∫ t in (0:ℝ)..1, rexp (-x*t^2) := by
  unfold bo; split_ifs with h
  --> h : x < 1e-6  ⊢ boys 0 x = ∫ (t : ℝ) in 0..1, rexp (-x * t ^ 2)
  · simp [boys]
  --> h : ¬x < 1e-6  ⊢ bo1 √x = ∫ (t : ℝ) in 0..1, rexp (-x * t ^ 2)
  have hx : 0 < x := by linarith
  have := intervalIntegral.integral_comp_mul_left (fun t => rexp (-t^2)) (a := 0) (b := 1) (sqrt_pos.2 hx).ne'
  --> this : ∫ (x_1 : ℝ) in 0..1, rexp (-(√x * x_1) ^ 2) = (√x)⁻¹ • ∫ (x : ℝ) in √x * 0..√x * 1, rexp (-x ^ 2)
  simp only [mul_pow, sq_sqrt hx.le, mul_zero, mul_one, smul_eq_mul] at this
  --> this : ∫ (x_1 : ℝ) in 0..1, rexp (-(x * x_1 ^ 2)) = (√x)⁻¹ * ∫ (x : ℝ) in 0..√x, rexp (-x ^ 2)
  simp only [neg_mul, this, bo1, hp, Numerics.erf]; field_simp
lemma subs (x k : ℝ) {v v' φ : ℝ → ℝ} {l} (d : ∀ t, 0 ≤ t → HasDerivAt v (v' t) t) (T : Tendsto v atTop (𝓝 l))
    (p : ∀ t, 0 ≤ t → 0 ≤ φ t) (e : ∀ t, 0 ≤ t → φ t = k*(rexp (-x*v t^2)*v' t)) :
    IntegrableOn φ (Set.Ioi 0) ∧ ∫ t in Set.Ioi 0, φ t = k*((∫ t in 0..l, rexp (-x*t^2)) - ∫ t in 0..v 0, rexp (-x*t^2)) := by
  have D (y) := ((show Continuous fun t => rexp (-x*t^2) by fun_prop).integral_hasStrictDerivAt 0 y).hasDerivAt
  --> D : ∀ (y : ℝ), HasDerivAt (fun u => ∫ (x_1 : ℝ) in 0..u, rexp (-x * x_1 ^ 2)) (rexp (-x * y ^ 2)) y
  have a (t) (ht : t ∈ Set.Ici 0) := (((D _).comp t (d t ht)).const_mul k).congr_deriv (e t ht).symm
  --> a : ∀ t ∈ Set.Ici 0, HasDerivAt (fun y => k * ((fun u => ∫ (x_1 : ℝ) in 0..u, rexp (-x * x_1 ^ 2)) ∘ v) y) (φ t) t
  have b := ((D l).continuousAt.tendsto.comp T).const_mul k
  --> b : Tendsto (fun x_1 => k * ((fun u => ∫ (x_2 : ℝ) in 0..u, rexp (-x * x_2 ^ 2)) ∘ v) x_1) atTop (𝓝 (k * ∫ (x_1 : ℝ) in 0..l, rexp (-x * x_1 ^ 2)))
  exact ⟨integrableOn_Ioi_deriv_of_nonneg' a (fun t h => p t (le_of_lt h)) b, (integral_Ioi_of_hasDerivAt_of_nonneg' a (fun t h => p t (le_of_lt h)) b).trans (mul_sub ..).symm⟩
lemma kk_nn {t s} (a : 0 ≤ t) (b : 0 ≤ s) (d) : 0 ≤ kk t s d := by simp only [kk, p32]; /-> ⊢ 0 ≤ 1 / (1 + t * s) * √(1 / (1 + t * s)) * rexp (-(t * (1 / (1 + t * s)) * d)) -/ positivity
lemma kk_r {t s : ℝ} (h : 0 ≤ 1+t*s) (d) : kk t s d = rexp (-(t*d/√(1+t*s)^2)) / √(1+t*s)^3 := by
  simp only [kk, p32, pow_succ _ 2, sq_sqrt h, one_div, sqrt_inv, mul_inv, div_eq_mul_inv, one_mul]; /-> ⊢ (1 + t * s)⁻¹ * (√(1 + t * s))⁻¹ * rexp (-(t * (1 + t * s)⁻¹ * d)) = rexp (-(t * d * (1 + t * s)⁻¹)) * ((1 + t * s)⁻¹ * (√(1 + t * s))⁻¹) -/ ring_nf
lemma sub1 {s : ℝ} (hs : 0 < s) (d) : IntegrableOn (fun t => kk (t^2) s d) (Set.Ioi 0) ∧ ∫ t in Set.Ioi 0, kk (t^2) s d = 1/√s * bo (d/s) := by
  have := subs (d/s) (1/√s) (v := fun t => sin (arctan (t*√s))) (φ := fun t => kk (t^2) s d)
    (fun t _ => (hasDerivAt_mul_const √s).arctan.sin) ((continuous_sin.tendsto _).comp ((tendsto_arctan_atTop.mono_right nhdsWithin_le_nhds).comp (tendsto_id.atTop_mul_const (sqrt_pos.2 hs))))
    (fun t _ => kk_nn (sq_nonneg t) hs.le d) (fun t _ => by
      --> t : ℝ;  x✝ : 0 ≤ t
      --> ⊢ kk (t ^ 2) s d = 1 / √s * (rexp (-(d / s) * sin (arctan (t * √s)) ^ 2) * (cos (arctan (t * √s)) * (1 / (1 + (t * √s) ^ 2) * √s)))
      have h : 0 < 1+t^2*s := by positivity
      simp only [kk_r h.le, sin_arctan, cos_arctan, div_pow, mul_pow, sq_sqrt hs.le, pow_succ _ 2, sq_sqrt h.le]; /-> ⊢ rexp (-(t ^ 2 * d / (1 + t ^ 2 * s))) / ((1 + t ^ 2 * s) * √(1 + t ^ 2 * s)) = 1 / √s * (rexp (-(d / s) * (t ^ 2 * s / (1 + t ^ 2 * s))) * (1 / √(1 + t ^ 2 * s) * (1 / (1 + t ^ 2 * s) * √s))) -/ field_simp)
  --> this : IntegrableOn (fun t => kk (t ^ 2) s d) (Set.Ioi 0) volume ∧ ∫ (t : ℝ) in Set.Ioi 0, kk (t ^ 2) s d = 1 / √s * ((∫ (t : ℝ) in 0..sin (π / 2), rexp (-(d / s) * t ^ 2)) - ∫ (t : ℝ) in 0..sin (arctan (0 * √s)), rexp (-(d / s) * t ^ 2))
  simpa [bo_eq] using this
lemma sub2 {s : ℝ} (hs : 0 < s) (d) : IntegrableOn (fun t => kk s t d) (Set.Ioi 0) ∧ ∫ t in Set.Ioi 0, kk s t d = 2/s * bo (s*d) := by
  have := subs (s*d) (-(2/s)) (v := fun t => (√(1+s*t))⁻¹) (φ := fun t => kk s t d)
    (fun t _ => ((((hasDerivAt_id' t).const_mul s).const_add 1).sqrt (by positivity)).inv (by positivity))
    (tendsto_sqrt_atTop.comp (tendsto_atTop_add_const_left _ 1 (tendsto_id.const_mul_atTop hs))).inv_tendsto_atTop
    (fun t h => kk_nn hs.le h d) (fun t _ => by
      --> t : ℝ;  x✝ : 0 ≤ t
      --> ⊢ kk s t d = -(2 / s) * (rexp (-(s * d) * (√(1 + s * t))⁻¹ ^ 2) * (-(s * 1 / (2 * √(1 + s * t))) / √(1 + s * t) ^ 2))
      have h : 0 < 1+s*t := by positivity
      simp only [kk_r h.le]; /-> ⊢ rexp (-(s * d / √(1 + s * t) ^ 2)) / √(1 + s * t) ^ 3 = … -/ field_simp)
  --> this : IntegrableOn (fun t => kk s t d) (Set.Ioi 0) volume ∧ ∫ (t : ℝ) in Set.Ioi 0, kk s t d = -(2 / s) * ((∫ (t : ℝ) in 0..0, rexp (-(s * d) * t ^ 2)) - ∫ (t : ℝ) in 0..(√(1 + s * 0))⁻¹, rexp (-(s * d) * t ^ 2))
  simpa [bo_eq] using this
/-- `f` is integrable, with integral `a`. -/
def HI (f : X → ℝ) (a : ℝ) := Integrable f ∧ ∫ x, f x = a
lemma HI.add {f g : X → ℝ} {a b} (h : HI f a) (k : HI g b) : HI (fun x => f x+g x) (a+b) := ⟨h.1.add k.1, by rw [integral_add h.1 k.1, h.2, k.2]⟩
lemma HI.sub {f g : X → ℝ} {a b} (h : HI f a) (k : HI g b) : HI (fun x => f x-g x) (a-b) := ⟨h.1.sub k.1, by rw [integral_sub h.1 k.1, h.2, k.2]⟩
lemma HI.mul {f : X → ℝ} {a} (h : HI f a) (c) : HI (fun x => c*f x) (c*a) := ⟨h.1.const_mul c, by rw [integral_const_mul, h.2]⟩
lemma HI.sum {ι} {f : ι → X → ℝ} {a : ι → ℝ} (S : Finset ι) (h : ∀ i ∈ S, HI (f i) (a i)) : HI (fun x => ∑ i ∈ S, f i x) (∑ i ∈ S, a i) := …  -- left out, as it's much like another proof
lemma HI.cg {f g : X → ℝ} {a b} (h : HI f a) (e : ∀ x, g x = f x) (k : b = a) : HI g b := by rwa [funext e, k]
lemma HI.le {f g : X → ℝ} {a b} (h : HI f a) (k : HI g b) (e : ∀ x, f x ≤ g x) : a ≤ b := h.2 ▸ k.2 ▸ integral_mono h.1 k.1 e
lemma HI.nn {f : X → ℝ} {a} (h : HI f a) (e : ∀ x, 0 ≤ f x) : 0 ≤ a := h.2 ▸ integral_nonneg e
lemma HI.of {f : X → ℝ} (h : Integrable f) : HI f (∫ x, f x) := ⟨h, rfl⟩
lemma Law.hi (h : Law G L Z s m) {t} (ht : 0 ≤ t) (c) : HI (fun x => G x * ga t c (L x)) (Z * kk t s (‖m-c‖^2)) := ⟨I_ga h.I h.mL ht c, h.e t ht c⟩
lemma Law.coul [SFinite (volume : Measure X)] (h : Law G L Z s m) (hs : 0 < s) (c) : HI (fun x => G x/‖L x-c‖) (Z*(bo (‖m-c‖^2/s)/(hp*√s))) := by
  have ⟨_, _, _, _, _, _⟩ := h
  --> p✝ : ∀ (x : X), 0 ≤ G x;  mG✝ : Measurable G;  mL✝ : Measurable L;  I✝ : Integrable G volume
  --> s0✝ : 0 ≤ s
  --> e✝ : ∀ (t : ℝ), 0 ≤ t → ∀ (c : Space), ∫ (x : X), G x * ga t c (L x) = Z * kk t s (‖m - c‖ ^ 2)
  have : HI _ _ := ton (F := fun t x => G x*ga (t^2) c (L x)) (h := fun x => hp*(G x/‖L x-c‖)) (by unfold ga Function.uncurry; fun_prop) (fun t x => mul_nonneg (h.p x) (ga_pos ..).le)
    (fun t _ => I_ga h.I h.mL (sq_nonneg t) c) (fun t _ => h.e _ (sq_nonneg t) c) ((sub1 hs _).1.const_mul Z) (fun x => by
      --> x : X  ⊢ ∫ (t : ℝ) in Set.Ioi 0, G x * ga (t ^ 2) c (L x) = hp * (G x / ‖L x - c‖)
      simp_rw [integral_const_mul, ga, mul_comm _ (‖_‖^2), ← neg_mul, integral_gaussian_Ioi]
      --> ⊢ G x * (√(π / ‖L x - c‖ ^ 2) / 2) = hp * (G x / ‖L x - c‖)
      rw [sqrt_div pi_pos.le, sqrt_sq (norm_nonneg _), hp]; /-> ⊢ G x * (√π / ‖L x - c‖ / 2) = √π / 2 * (G x / ‖L x - c‖) -/ ring)
  --> this : HI (fun x => hp * (G x / ‖L x - c‖)) (∫ (t : ℝ) in Set.Ioi 0, Z * kk (t ^ 2) s (‖m - c‖ ^ 2))
  have p : 0 < hp := by unfold hp; /-> ⊢ 0 < √π / 2 -/ positivity
  refine (this.mul hp⁻¹).cg (fun x => by field_simp) ?_
  --> ⊢ Z * (bo (‖m - c‖ ^ 2 / s) / (hp * √s)) = hp⁻¹ * ∫ (t : ℝ) in Set.Ioi 0, Z * kk (t ^ 2) s (‖m - c‖ ^ 2)
  rw [integral_const_mul, (sub1 hs _).2]; /-> ⊢ Z * (bo (‖m - c‖ ^ 2 / s) / (hp * √s)) = hp⁻¹ * (Z * (1 / √s * bo (‖m - c‖ ^ 2 / s))) -/ ring
end
lemma law_gg {a b} (h : 0 < a+b) (c d) : Law (fun x => ga a c x * ga b d x) (fun x => x) (ov a b (‖c-d‖^2)) (1/(a+b)) (mid a b c d) := by
  simp_rw [ga_mul h, ov, mul_comm (p32 _)]; /-> ⊢ Law (fun x => rexp (-(a * b / (a + b) * ‖c - d‖ ^ 2)) * ga (a + b) (mid a b c d) x) (fun x => x) (rexp (-(a * b / (a + b) * ‖c - d‖ ^ 2)) * p32 (π / (a + b))) (1 / (a + b)) (mid a b c d) -/ exact (law_ga h _).mul (exp_pos _).le

section
variable {E : Type} [NormedAddCommGroup E] [NormedSpace ℝ E]
def sexp (Q : E → ℝ) (h : Q.HasTemperateGrowth) (b : ∃ C, ∀ x, Q x ≤ C - ‖x‖) : 𝓢(E, ℝ) where
  toFun x := rexp (Q x)
  smooth' := h.1.exp
  decay' k n := by
    --> ⊢ ∃ C, ∀ (x : E), ‖x‖ ^ k * ‖iteratedFDeriv ℝ n (fun x => rexp (Q x)) x‖ ≤ C
    obtain ⟨B, hB⟩ := b
    --> B : ℝ;  hB : ∀ (x : E), Q x ≤ B - ‖x‖
    obtain ⟨l, C, C0, hC⟩ := h.norm_iteratedFDeriv_le_uniform n
    --> l : ℕ;  C : ℝ;  C0 : 0 ≤ C;  hC : ∀ N ≤ n, ∀ (x : E), ‖iteratedFDeriv ℝ N Q x‖ ≤ C * (1 + ‖x‖) ^ l
    refine ⟨n.factorial*(C+1)^n*((k+l*n).factorial*rexp (B+1)), fun x => ?_⟩
    --> x : E  ⊢ … ≤ ↑n.factorial * (C + 1) ^ n * (↑(k + l * n).factorial * rexp (B + 1))
    have o : 1 ≤ (1+‖x‖)^l := one_le_pow₀ (by simp)
    have := norm_iteratedFDeriv_comp_le (n := n) contDiff_exp h.1 (mod_cast le_top) x (C := rexp (B-‖x‖)) (D := (C+1)*(1+‖x‖)^l)
      (fun i _ => by simp [norm_iteratedFDeriv_eq_norm_iteratedDeriv, iteratedDeriv_eq_iterate, hB])
      (fun i a b => (hC i b x).trans (le_trans (by nlinarith) (le_self_pow₀ (by nlinarith) (by omega))))
    --> this : ‖iteratedFDeriv ℝ n (rexp ∘ Q) x‖ ≤ ↑n.factorial * rexp (B - ‖x‖) * ((C + 1) * (1 + ‖x‖) ^ l) ^ n
    have p := pow_div_factorial_le_exp (1+‖x‖) (by positivity) (k+l*n)
    --> p : (1 + ‖x‖) ^ (k + l * n) / ↑(k + l * n).factorial ≤ rexp (1 + ‖x‖)
    rw [div_le_iff₀ (by positivity)] at p
    --> p : (1 + ‖x‖) ^ (k + l * n) ≤ rexp (1 + ‖x‖) * ↑(k + l * n).factorial
    refine (mul_le_mul (pow_le_pow_left₀ (norm_nonneg x) (show _ ≤ 1+‖x‖ by simp) k) this (norm_nonneg _) (by positivity)).trans ?_
    --> ⊢ (1 + ‖x‖) ^ k * (↑n.factorial * rexp (B - ‖x‖) * ((C + 1) * (1 + ‖x‖) ^ l) ^ n) ≤ …
    calc _ = n.factorial*(C+1)^n*((1+‖x‖)^(k+l*n)*rexp (B-‖x‖)) := by rw [mul_pow, pow_add, pow_mul]; generalize 1+‖x‖ = y; generalize C+1 = z; /-> y z : ℝ  ⊢ y ^ k * (↑n.factorial * rexp (B - ‖x‖) * (z ^ n * (y ^ l) ^ n)) = ↑n.factorial * z ^ n * (y ^ k * (y ^ l) ^ n * rexp (B - ‖x‖)) -/ ring
      _ ≤ _ := by
        grw [p]; rw [show B+1 = 1+‖x‖+(B-‖x‖) by ring, exp_add (1+‖x‖)]; apply le_of_eq; /-> ⊢ ↑n.factorial * (C + 1) ^ n * (rexp (1 + ‖x‖) * ↑(k + l * n).factorial * rexp (B - ‖x‖)) = ↑n.factorial * (C + 1) ^ n * (↑(k + l * n).factorial * (rexp (1 + ‖x‖) * rexp (B - ‖x‖))) -/ ac_rfl
def dS (v : E) : 𝓢(E, ℝ) →ₗ[ℝ] 𝓢(E, ℝ) := (LineDeriv.lineDerivOpCLM ℝ 𝓢(E, ℝ) v).toLinearMap
lemma dS_ap (v : E) (f x) : dS v f x = fderiv ℝ f x v := rfl
lemma dS_line (v : E) (f : 𝓢(E, ℝ)) (x) (a b c : ℝ) (h : ∀ t : ℝ, f (x+t•v) = f x*rexp (t*b+t^2*c)) : dS v f x = f x*b := by
  refine ((f.differentiableAt (x := x)).hasFDerivAt.hasLineDerivAt v).unique ?_
  --> ⊢ HasLineDerivAt ℝ (⇑f) (f x * b) x v
  unfold HasLineDerivAt; simp_rw [h]
  --> ⊢ HasDerivAt (fun t => f x * rexp (t * b + t ^ 2 * c)) (f x * b) 0
  simpa using ((hasDerivAt_mul_const (x := 0) b).fun_add ((hasDerivAt_pow 2 0).mul_const c)).exp.const_mul (f x)
variable [MeasurableSpace E] [BorelSpace E] [FiniteDimensional ℝ E] {μ : Measure E} [μ.IsAddHaarMeasure]
lemma S_tg (f : 𝓢(E, ℝ)) {g : E → ℝ} (h : g.HasTemperateGrowth) : Integrable (fun x => f x*g x) μ :=
  (SchwartzMap.smulLeftCLM ℝ g f).integrable.congr (.of_forall fun x => by simp [SchwartzMap.smulLeftCLM_apply_apply h, mul_comm])
lemma S_I (f g : 𝓢(E, ℝ)) : Integrable (fun x => f x*g x) μ := S_tg f g.hasTemperateGrowth
lemma S_I3 (f g : 𝓢(E, ℝ)) {k : E → ℝ} (h : k.HasTemperateGrowth) : Integrable (fun x => f x*g x*k x) μ := by
  simp_rw [mul_assoc]; /-> ⊢ Integrable (fun x => f x * (g x * k x)) μ -/ exact S_tg f (g.hasTemperateGrowth.mul h)
end
lemma tg_n (c : Space) : (fun x : Space => ‖x-c‖^2).HasTemperateGrowth :=
  (Function.hasTemperateGrowth_norm_sq Space).comp (f := fun x => x-c) (by fun_prop)
def gS {a : ℝ} (h : 0 < a) (c : Space) : 𝓢(Space, ℝ) := sexp (fun x => -(a*‖x-c‖^2)) ((Function.HasTemperateGrowth.const a).mul (tg_n c)).neg
  ⟨‖c‖+1/a, fun x => by
    --> ⊢ -(a * ‖x - c‖ ^ 2) ≤ ‖c‖ + 1 / a - ‖x‖
    have := norm_sub_norm_le x c
    --> this : ‖x‖ - ‖c‖ ≤ ‖x - c‖
    have : ‖x-c‖-a*‖x-c‖^2 ≤ 1/a := by rw [le_div_iff₀ h]; /-> ⊢ (‖x - c‖ - a * ‖x - c‖ ^ 2) * a ≤ 1 -/ nlinarith [sq_nonneg (a*‖x-c‖-1/2)]
    linarith⟩
@[simp] lemma gS_ap {a} (h : 0 < a) (c x) : gS h c x = ga a c x := rfl
abbrev ee (k : Fin 3) : Space := EuclideanSpace.single k 1
def pt (f : ℕ → ℝ) : Space := WithLp.toLp 2 fun k => f k
@[simp] lemma pt_ap (f k) : pt f k = f k := rfl
lemma pt_d (f g) : ‖pt f-pt g‖^2 = ∑ k ∈ range 3, Numerics.sq (f k-g k) := by simp [nsq, sum_range_succ]
lemma tri (n) (f : ℕ → ℕ → ℝ) (h : ∀ a < n, ∀ b < n, f a b = f b a) : ∑ a ∈ range n, ∑ b ∈ range (a+1), f a b*(if b = a then 1 else 2) = ∑ a ∈ range n, ∑ b ∈ range n, f a b := by
  induction n with
  --> h : ∀ a < 0, ∀ b < 0, f a b = f b a
  --> ⊢ (∑ a ∈ range 0, ∑ b ∈ range (a + 1), f a b * if b = a then 1 else 2) = ∑ a ∈ range 0, ∑ b ∈ range 0, f a b
  | zero => simp
  | succ n ih =>
    --> ih : (∀ a < n, ∀ b < n, f a b = f b a) → (∑ a ∈ range n, ∑ b ∈ range (a + 1), f a b * if b = a then 1 else 2) = ∑ a ∈ range n, ∑ b ∈ range n, f a b
    --> h : ∀ a < n + 1, ∀ b < n + 1, f a b = f b a
    --> ⊢ (∑ a ∈ range (n + 1), …) = ∑ a ∈ range (n + 1), ∑ b ∈ range (n + 1), f a b
    rw [sum_range_succ, ih fun a _ b _ => h a (by omega) b (by omega)]
    --> ⊢ (∑ a ∈ range n, ∑ b ∈ range n, f a b + ∑ b ∈ range (n + 1), f n b * if b = n then 1 else 2) = …
    have : ∑ b ∈ range n, f n b*(if b = n then 1 else 2) = ∑ b ∈ range n, (f n b+f b n) := sum_congr rfl fun b hb => by
      --> b : ℕ;  hb : b ∈ range n  ⊢ (f n b * if b = n then 1 else 2) = f n b + f b n
      rw [mem_range] at hb; rw [if_neg hb.ne, h b (by omega) n (by omega)]; /-> hb : b < n  ⊢ f n b * 2 = f n b + f n b -/ ring
    simp only [sum_range_succ, this, sum_add_distrib, if_true]; /-> ⊢ ∑ a ∈ range n, ∑ b ∈ range n, f a b + (∑ x ∈ range n, f n x + ∑ x ∈ range n, f x n + f n n * 1) = ∑ a ∈ range n, ∑ b ∈ range n, f a b + ∑ x ∈ range n, f n x + (∑ x ∈ range n, f x n + f n n) -/ ring
def zA : Space := !₂[0, 0, 2.643]
def zB : Space := !₂[0, 0, -5.286]
abbrev X6 := Fin 6 → Space
lemma pot_eq (x : X6) : (molecule 6 3 nuclei).potential x = ∑ i, ((∑ j ∈ Iio i, 1/‖x i-x j‖) - (2/‖x i-zB‖+4/‖x i-zA‖)) + 8/7.929 := by
  have : ‖zB-zA‖ = 7.929 := by rw [← sq_eq_sq₀ (norm_nonneg _) (by norm_num), nsq]; simp [zA, zB]; /-> ⊢ (-5.286 - 2.643) ^ 2 = 7.929 ^ 2 -/ norm_num
  rw [show nuclei = [(2,zB),(4,zA)] from rfl]
  --> ⊢ (molecule 6 3 [(2, zB), (4, zA)]).potential x = …
  simp [molecule, coulomb, nuclearRepulsion, this]; /-> ⊢ 2 * 4 / 7.929 = 8 / 7.929 -/ norm_num

lemma p1d {a : ℝ} {f f' : ℝ → ℝ} (d : ∀ x, HasDerivAt f (f' x) x) (z : f 0 = 0)
    (I : Integrable fun x => rexp (-a*x^2) * (f' x^2-2*a*f x^2)) : 0 ≤ ∫ x : ℝ, rexp (-a*x^2) * (f' x^2-2*a*f x^2) := by
  have D (x : ℝ) : ∃ e, HasDerivAt (fun x => rexp (-a*x^2) * (f x^2/x)) e x ∧ e ≤ rexp (-a*x^2) * (f' x^2-2*a*f x^2) := by
    have g := ((hasDerivAt_pow 2 x).const_mul (-a)).exp
    --> g : HasDerivAt (fun x => rexp (-a * x ^ 2)) (rexp (-a * x ^ 2) * (-a * (↑2 * x ^ (2 - 1)))) x
    by_cases h : x = 0
    --> h : x = 0
    · subst h
      --> g : HasDerivAt (fun x => rexp (-a * x ^ 2)) (rexp (-a * 0 ^ 2) * (-a * (↑2 * 0 ^ (2 - 1)))) 0
      --> ⊢ ∃ e, HasDerivAt … e 0 ∧ e ≤ rexp (-a * 0 ^ 2) * (f' 0 ^ 2 - 2 * a * f 0 ^ 2)
      have : HasDerivAt (fun x => f x^2/x) (f' 0^2) 0 := by
        rw [hasDerivAt_iff_tendsto_slope_zero]
        --> ⊢ Tendsto (fun t => t⁻¹ • (f (0 + t) ^ 2 / (0 + t) - f 0 ^ 2 / 0)) (𝓝[≠] 0) (𝓝 (f' 0 ^ 2))
        exact ((d 0).tendsto_slope_zero.pow 2).congr fun t => by simp [z]; /-> t : ℝ  ⊢ (t⁻¹ * f t) ^ 2 = t⁻¹ * (f t ^ 2 / t) -/ ring
      exact ⟨_, g.fun_mul this, by simp [z]⟩
    --> h : ¬x = 0
    refine ⟨_, g.fun_mul (((d x).fun_pow 2).fun_div (hasDerivAt_id' x) h), ?_⟩
    --> ⊢ rexp (-a * x ^ 2) * (-a * (↑2 * x ^ (2 - 1))) * (f x ^ 2 / x) + rexp (-a * x ^ 2) * ((↑2 * f x ^ (2 - 1) * f' x * x - f x ^ 2 * 1) / x ^ 2) ≤ …
    rw [mul_assoc, ← mul_add]; gcongr 1
    --> ⊢ -a * (↑2 * x ^ (2 - 1)) * (f x ^ 2 / x) + … / x ^ 2 ≤ f' x ^ 2 - 2 * a * f x ^ 2
    rw [← sub_nonneg]; convert! sq_nonneg (f' x-f x/x) using 1; simp; field_simp; /-> ⊢ (f' x ^ 2 - 2 * a * f x ^ 2) * x ^ 2 - f x * (-(2 * a * f x * x ^ 2) + (f' x * 2 * x - f x)) = (f' x * x - f x) ^ 2 -/ ring
  choose e D l using D
  --> e : ℝ → ℝ;  D : ∀ (x : ℝ), HasDerivAt (fun x => rexp (-a * x ^ 2) * (f x ^ 2 / x)) (e x) x
  --> l : ∀ (x : ℝ), e x ≤ rexp (-a * x ^ 2) * (f' x ^ 2 - 2 * a * f x ^ 2)
  refine ge_of_tendsto (intervalIntegral_tendsto_integral I tendsto_neg_atTop_atBot tendsto_id) ?_
  --> ⊢ ∀ᶠ (c : ℝ) in atTop, 0 ≤ ∫ (x : ℝ) in -c..id c, rexp (-a * x ^ 2) * (f' x ^ 2 - 2 * a * f x ^ 2)
  filter_upwards [eventually_ge_atTop 0] with R hR
  --> R : ℝ;  hR : 0 ≤ R  ⊢ 0 ≤ ∫ (x : ℝ) in -R..id R, rexp (-a * x ^ 2) * (f' x ^ 2 - 2 * a * f x ^ 2)
  refine le_trans ?_ (intervalIntegral.sub_le_integral_of_hasDeriv_right_of_le (neg_le_self hR) (fun x _ => (D x).continuousAt.continuousWithinAt) (fun x _ => (D x).hasDerivWithinAt) I.integrableOn fun x _ => l x)
  --> ⊢ 0 ≤ rexp (-a * id R ^ 2) * (f (id R) ^ 2 / id R) - rexp (-a * (-R) ^ 2) * (f (-R) ^ 2 / -R)
  simp only [div_neg, mul_neg, sub_neg_eq_add]; /-> ⊢ 0 ≤ rexp (-a * id R ^ 2) * (f (id R) ^ 2 / id R) + rexp (-a * (-R) ^ 2) * (f (-R) ^ 2 / R) -/ positivity
section
variable {X Y : Type} [MeasurableSpace X] [MeasurableSpace Y]
def Bd (f : X → ℝ) := Measurable f ∧ ∃ C, ∀ x, ‖f x‖ ≤ C
lemma Bd.comp {f : X → ℝ} (h : Bd f) (g : Y → X) (m : Measurable g := by fun_prop) : Bd fun y => f (g y) := ⟨h.1.comp m, h.2.imp fun _ k _ => k _⟩
lemma Bd.c (c : ℝ) : Bd fun _ : X => c := ⟨measurable_const, _, fun _ => le_rfl⟩
lemma Bd.sub {f g : X → ℝ} : Bd f → Bd g → Bd fun x => f x-g x := fun ⟨a,_,b⟩ ⟨c,_,d⟩ => ⟨a.sub c, _, fun x => norm_sub_le_of_le (b x) (d x)⟩
lemma Bd.add {f g : X → ℝ} : Bd f → Bd g → Bd fun x => f x+g x := fun ⟨a,_,b⟩ ⟨c,_,d⟩ => ⟨a.add c, _, fun x => norm_add_le_of_le (b x) (d x)⟩
lemma Bd.mul {f g : X → ℝ} : Bd f → Bd g → Bd fun x => f x*g x := fun ⟨a,_,b⟩ ⟨c,_,d⟩ => ⟨a.mul c, _, fun x => norm_mul_le_of_le (b x) (d x)⟩
lemma Bd.sq {f : X → ℝ} (h : Bd f) : Bd fun x => f x^2 := by simpa [pow_two] using h.mul h
lemma Bd.Im {f g : X → ℝ} {μ : Measure X} (h : Bd f) (I : Integrable g μ) : Integrable (fun x => g x*f x) μ := I.mul_bdd h.1.aestronglyMeasurable (.of_forall h.2.choose_spec)
variable {μ : Measure X} {ν : Measure Y} [IsProbabilityMeasure μ] [IsProbabilityMeasure ν]
lemma Bd.I {f : X → ℝ} (h : Bd f) : Integrable f μ := by simpa using h.Im (integrable_const (μ := μ) 1)
lemma Bd.ir {f : X × Y → ℝ} (h : Bd f) : Bd fun x => ∫ y, f (x,y) ∂ν := …  -- left out, as it's much like another proof
lemma Bd.il {f : X × Y → ℝ} (h : Bd f) : Bd fun y => ∫ x, f (x,y) ∂μ := (h.comp Prod.swap).ir
def vr (μ : Measure X) (f : X → ℝ) := ∫ x, f x^2 ∂μ - (∫ x, f x ∂μ)^2
lemma vr_eq {f : X → ℝ} (h : Bd f) (m) : ∫ x, (f x-m)^2 ∂μ = vr μ f + (∫ x, f x ∂μ-m)^2 := by
  simp_rw [sub_sq']
  --> ⊢ ∫ (x : X), f x ^ 2 + m ^ 2 - 2 * f x * m ∂μ = vr μ f + ((∫ (x : X), f x ∂μ) ^ 2 + m ^ 2 - (2 * ∫ (x : X), f x ∂μ) * m)
  rw [integral_sub (h.sq.add (.c _)).I (((Bd.c _).mul h).mul (.c _)).I, integral_add h.sq.I (Bd.c _).I, integral_mul_const, integral_const_mul]; simp [vr]; /-> ⊢ ∫ (a : X), f a ^ 2 ∂μ + m ^ 2 - (2 * ∫ (a : X), f a ∂μ) * m = ∫ (a : X), f a ^ 2 ∂μ - (∫ (a : X), f a ∂μ) ^ 2 + ((∫ (a : X), f a ∂μ) ^ 2 + m ^ 2 - (2 * ∫ (a : X), f a ∂μ) * m) -/ ring
lemma vr_0 {f : X → ℝ} (h : Bd f) : ∫ x, (f x-∫ y, f y ∂μ)^2 ∂μ = vr μ f := by simp [vr_eq h]
lemma vr_prod {f a b : X × Y → ℝ} (h : Bd f) (ha : Bd a) (hb : Bd b) (A : ∀ y, vr μ (fun x => f (x,y)) ≤ ∫ x, a (x,y) ∂μ)
    (B : ∀ x, vr ν (fun y => f (x,y)) ≤ ∫ y, b (x,y) ∂ν) : vr (μ.prod ν) f ≤ ∫ z, a z+b z ∂μ.prod ν := …  -- left out, as it's proved elsewhere
end
def gw (a x : ℝ) : NNReal := ⟨rexp (-a*x^2)/√(π/a), by positivity⟩
lemma gw_ap (a x) : (gw a x : ℝ) = rexp (-a*x^2)/√(π/a) := rfl
@[fun_prop] lemma gw_m (a) : Measurable (gw a) := Measurable.subtype_mk (by fun_prop)
def gm (a : ℝ) : Measure ℝ := volume.withDensity fun x => gw a x
lemma gm_int (a) (f : ℝ → ℝ) : ∫ x, f x ∂gm a = (∫ x : ℝ, rexp (-a*x^2)*f x)/√(π/a) := by
  rw [gm, integral_withDensity_eq_integral_smul (gw_m a), ← integral_div]; /-> ⊢ ∫ (x : ℝ), gw a x • f x ∂volume = ∫ (a_1 : ℝ), rexp (-a * a_1 ^ 2) * f a_1 / √(π / a) -/ simp only [NNReal.smul_def, gw_ap, smul_eq_mul, div_mul_eq_mul_div]
lemma gm_p {a} (h : 0 < a) : IsProbabilityMeasure (gm a) := by
  have := gm_int a fun _ => 1
  --> this : ∫ (x : ℝ), 1 ∂gm a = (∫ (x : ℝ), rexp (-a * x ^ 2) * 1) / √(π / a)
  simp only [mul_one, integral_gaussian] at this; rw [div_self (by positivity)] at this
  --> this : ∫ (x : ℝ), 1 ∂gm a = 1
  exact ⟨by simpa [Measure.real, ENNReal.toReal_eq_one_iff] using this⟩
lemma gm_vr {a} (h : 0 < a) {f f' : ℝ → ℝ} (b : Bd f) (b' : Bd f') (d : ∀ x, HasDerivAt f (f' x) x) : vr (gm a) f ≤ ∫ x, 1/(2*a)*f' x^2 ∂gm a := by
  have := gm_p h
  --> this : IsProbabilityMeasure (gm a)
  have k := (Bd.c (2*a)).mul (b.sub (.c (f 0))).sq
  --> k : Bd fun x => 2 * a * (f x - f 0) ^ 2
  have := div_nonneg (p1d (fun x => (d x).sub_const (f 0)) (by simp) ((b'.sq.sub k).Im (integrable_exp_neg_mul_sq h))) (sqrt_nonneg (π/a))
  --> this : 0 ≤ (∫ (x : ℝ), rexp (-a * x ^ 2) * (f' x ^ 2 - 2 * a * (f x - f 0) ^ 2)) / √(π / a)
  rw [← gm_int, integral_sub b'.sq.I k.I, integral_const_mul, vr_eq b] at this
  --> this : 0 ≤ ∫ (a : ℝ), f' a ^ 2 ∂gm a - 2 * a * (vr (gm a) f + (∫ (x : ℝ), f x ∂gm a - f 0) ^ 2)
  rw [integral_const_mul, one_div, le_inv_mul_iff₀ (by positivity)]; /-> ⊢ 2 * a * vr (gm a) f ≤ ∫ (a : ℝ), f' a ^ 2 ∂gm a -/ nlinarith [sq_nonneg (∫ x, f x ∂gm a-f 0)]
abbrev SS := 𝓢(Space, ℝ)
lemma S_bd (f : SS) : Bd f := ⟨f.continuous.measurable, _, f.norm_le_seminorm ℝ⟩
def gd (f g : SS) (x : Space) := ∑ k, dS (ee k) f x*dS (ee k) g x
lemma gd_bd (f g) : Bd (gd f g) := by
  unfold gd; simp only [Fin.sum_univ_three]
  --> ⊢ Bd fun x => ((dS (ee 0)) f) x * ((dS (ee 0)) g) x + ((dS (ee 1)) f) x * ((dS (ee 1)) g) x + ((dS (ee 2)) f) x * ((dS (ee 2)) g) x
  exact (((S_bd _).mul (S_bd _)).add ((S_bd _).mul (S_bd _))).add ((S_bd _).mul (S_bd _))
lemma gd_I (f g) : Integrable (gd f g) := integrable_finset_sum _ fun _ _ => S_I _ _
lemma int3 (F : ℝ × ℝ × ℝ → ℝ) : ∫ z, F z ∂(volume : Measure ℝ).prod ((volume : Measure ℝ).prod volume) = ∫ x : Space, F (x 0, x 1, x 2) := by
  let e : Space ≃ᵐ ℝ × ℝ × ℝ := (MeasurableEquiv.toLp 2 _).symm.trans ((MeasurableEquiv.piFinSuccAbove (fun _ : Fin 3 => ℝ) 0).trans ((MeasurableEquiv.refl ℝ).prodCongr .finTwoArrow))
  have m := (((MeasurePreserving.id (volume : Measure ℝ)).prod (volume_preserving_finTwoArrow ℝ)).comp (volume_preserving_piFinSuccAbove (fun _ : Fin 3 => ℝ) 0)).comp (EuclideanSpace.volume_preserving_symm_measurableEquiv_toLp (Fin 3))
  --> m : MeasurePreserving ((Prod.map id ⇑MeasurableEquiv.finTwoArrow ∘ ⇑(MeasurableEquiv.piFinSuccAbove (fun x => ℝ) 0)) ∘ ⇑(MeasurableEquiv.toLp 2 (Fin 3 → ℝ)).symm) volume (volume.prod volume)
  have m : MeasurePreserving e := m
  exact (m.integral_comp' F).symm
lemma poin {a} (h : 0 < a) (c) (f : SS) : ∫ x, ga a c x*f x^2 ≤ (∫ x, ga a c x*f x)^2/p32 (π/a) + 1/(2*a)*∫ x, ga a c x*gd f f x := by
  have := gm_p h
  --> this : IsProbabilityMeasure (gm a)
  let e (z : ℝ × ℝ × ℝ) : Space := z.1•ee 0+z.2.1•ee 1+z.2.2•ee 2+c
  have me : Measurable e := by fun_prop
  have b (f : SS) := (S_bd f).comp e me
  --> b : ∀ (f : SS), Bd fun y => f (e y)
  have B (k) := (Bd.c (1/(2*a))).mul (b (dS (ee k) f)).sq
  --> B : ∀ (k : Fin 3), Bd fun x => 1 / (2 * a) * ((dS (ee k)) f) (e x) ^ 2
  have D {g : ℝ → Space} (k) (d : ∀ x, HasDerivAt g ((1:ℝ)•ee k) x) : vr (gm a) (fun x => f (g x)) ≤ ∫ x, 1/(2*a)*dS (ee k) f (g x)^2 ∂gm a := by
    have m : Measurable g := (continuous_iff_continuousAt.2 fun x => (d x).continuousAt).measurable
    refine gm_vr h ((S_bd f).comp g m) ((S_bd (dS (ee k) f)).comp g m) fun x => ?_
    --> x : ℝ  ⊢ HasDerivAt (fun x => f (g x)) (((dS (ee k)) f) (g x)) x
    have := d x; rw [one_smul] at this
    --> this : HasDerivAt g (ee k) x
    exact f.differentiableAt.hasFDerivAt.comp_hasDerivAt x this
  have d (k) (x : ℝ) := (hasDerivAt_id' x).smul_const (ee k)
  --> d : ∀ (k : Fin 3) (x : ℝ), HasDerivAt (fun y => y • ee k) (1 • ee k) x
  have P := vr_prod (μ := gm a) (ν := (gm a).prod (gm a)) (b f) (B 0) ((B 1).add (B 2)) (fun y => by exact D (g := fun x => e (x,y)) 0 fun x => (((d 0 x).add_const (y.1•ee 1)).add_const (y.2•ee 2)).add_const c)
    fun x => by
      --> x : ℝ
      --> ⊢ (vr ((gm a).prod (gm a)) fun y => f (e (x, y))) ≤ ∫ (y : ℝ × ℝ), 1 / (2 * a) * ((dS (ee 1)) f) (e (x, y)) ^ 2 + 1 / (2 * a) * ((dS (ee 2)) f) (e (x, y)) ^ 2 ∂(gm a).prod (gm a)
      refine vr_prod (μ := gm a) (ν := gm a) ((b f).comp (x,·)) ((B 1).comp (x,·)) ((B 2).comp (x,·)) (fun z => ?_) fun y => ?_
      --> z : ℝ
      --> ⊢ (vr (gm a) fun x_1 => f (e (x, x_1, z))) ≤ ∫ (x_1 : ℝ), 1 / (2 * a) * ((dS (ee 1)) f) (e (x, x_1, z)) ^ 2 ∂gm a
      · exact D (g := fun y => e (x,y,z)) 1 fun y => (((d 1 y).const_add (x•ee 0)).add_const (z•ee 2)).add_const c
      --> y : ℝ
      --> ⊢ (vr (gm a) fun y_1 => f (e (x, y, y_1))) ≤ ∫ (y_1 : ℝ), 1 / (2 * a) * ((dS (ee 2)) f) (e (x, y, y_1)) ^ 2 ∂gm a
      · exact D (g := fun z => e (x,y,z)) 2 fun z => ((d 2 z).const_add (x•ee 0+y•ee 1)).add_const c
  --> P : (vr ((gm a).prod ((gm a).prod (gm a))) fun y => f (e y)) ≤ ∫ (z : ℝ × ℝ × ℝ), 1 / (2 * a) * ((dS (ee 0)) f) (e z) ^ 2 + (1 / (2 * a) * ((dS (ee 1)) f) (e z) ^ 2 + 1 / (2 * a) * ((dS (ee 2)) f) (e z) ^ 2) ∂(gm a).prod ((gm a).prod (gm a))
  have T (F : Space → ℝ) : ∫ z, F (e z) ∂(gm a).prod ((gm a).prod (gm a)) = (∫ x, ga a c x*F x)/p32 (π/a) := by
    unfold gm
    --> ⊢ ∫ (z : ℝ × ℝ × ℝ), F (e z) ∂(volume.withDensity fun x => ↑(gw a x)).prod ((volume.withDensity fun x => ↑(gw a x)).prod (volume.withDensity fun x => ↑(gw a x))) = …
    rw [prod_withDensity (by fun_prop) (by fun_prop), prod_withDensity (by fun_prop) (by fun_prop)]
    --> ⊢ (∫ (z : ℝ × ℝ × ℝ), F (e z) ∂(volume.prod (volume.prod volume)).withDensity fun z => ↑(gw a z.1) * (↑(gw a z.2.1) * ↑(gw a z.2.2))) = …
    simp only [← ENNReal.coe_mul]
    --> ⊢ (∫ (z : ℝ × ℝ × ℝ), F (e z) ∂… fun z => ↑(gw a z.1 * (gw a z.2.1 * gw a z.2.2))) = …
    rw [integral_withDensity_eq_integral_smul (by fun_prop), ← integral_div]
    --> ⊢ ∫ (x : ℝ × ℝ × ℝ), (gw a x.1 * (gw a x.2.1 * gw a x.2.2)) • F (e x) ∂volume.prod (volume.prod volume) = ∫ (a_1 : Space), ga a c a_1 * F a_1 / p32 (π / a)
    rw [int3]
    --> ⊢ ∫ (x : Space), (gw a (x.ofLp 0, x.ofLp 1, x.ofLp 2).1 * (gw a (x.ofLp 0, x.ofLp 1, x.ofLp 2).2.1 * gw a (x.ofLp 0, x.ofLp 1, x.ofLp 2).2.2)) • F (e (x.ofLp 0, x.ofLp 1, x.ofLp 2)) = …
    symm; rw [← integral_add_right_eq_self _ c]; congr 1; ext x
    --> x : Space  ⊢ ga a c (x + c) * F (x + c) / p32 (π / a) = …
    have : e (x 0, x 1, x 2) = x+c := by ext k; /-> k : Fin 3  ⊢ (e (x.ofLp 0, x.ofLp 1, x.ofLp 2)).ofLp k = (x + c).ofLp k -/ fin_cases k <;> simp [e]
    have q : p32 (π/a) = √(π/a)^2*√(π/a) := by rw [sq_sqrt (by positivity)]; /-> ⊢ p32 (π / a) = π / a * √(π / a) -/ rfl
    simp only [this, q, NNReal.smul_def, smul_eq_mul, NNReal.coe_mul, gw_ap, ga, add_sub_cancel_right, nsq, neg_mul, mul_add, neg_add, exp_add]; /-> ⊢ rexp (-(a * x.ofLp 0 ^ 2)) * rexp (-(a * x.ofLp 1 ^ 2)) * rexp (-(a * x.ofLp 2 ^ 2)) * F (x + c) / (√(π / a) ^ 2 * √(π / a)) = rexp (-(a * x.ofLp 0 ^ 2)) / √(π / a) * (rexp (-(a * x.ofLp 1 ^ 2)) / √(π / a) * (rexp (-(a * x.ofLp 2 ^ 2)) / √(π / a))) * F (x + c) -/ ring
  have q := T (fun x => 1/(2*a)*gd f f x)
  --> q : ∫ (z : ℝ × ℝ × ℝ), 1 / (2 * a) * gd f f (e z) ∂(gm a).prod ((gm a).prod (gm a)) = (∫ (x : Space), ga a c x * (1 / (2 * a) * gd f f x)) / p32 (π / a)
  simp only [mul_left_comm (ga _ _ _)] at q; rw [integral_const_mul (μ := volume)] at q
  --> q : … = (1 / (2 * a) * ∫ (a_1 : Space), ga a c a_1 * gd f f a_1) / p32 (π / a)
  have P := P.trans_eq (Eq.trans (by congr 1; ext z; simp only [gd, Fin.sum_univ_three]; ring) q)
  --> P : … ≤ (1 / (2 * a) * ∫ (a_1 : Space), ga a c a_1 * gd f f a_1) / p32 (π / a)
  have p : 0 < p32 (π/a) := p32_pos (by positivity)
  rw [vr, T (fun x => f x^2), T f, le_div_iff₀ p] at P
  --> P : ((∫ (x : Space), ga a c x * f x ^ 2) / p32 (π / a) - ((∫ (x : Space), ga a c x * f x) / p32 (π / a)) ^ 2) * p32 (π / a) ≤ 1 / (2 * a) * …
  rw [← sub_le_iff_le_add']; convert! P using 1; /-> ⊢ (∫ (x : Space), ga a c x * f x ^ 2) - … = ((∫ (x : Space), ga a c x * f x ^ 2) / p32 (π / a) - ((∫ (x : Space), ga a c x * f x) / p32 (π / a)) ^ 2) * p32 (π / a) -/ field_simp

lemma hardy_ (f : SS) (hc : HasCompactSupport f) (c : Space) {ε : ℝ} (h : 0 < ε) : ∫ x, f x^2/(‖x-c‖^2+ε) ≤ 4*∫ x, gd f f x := by
  have I {g : Space → ℝ} (h : Continuous g) : Integrable fun x => f x*g x := (f.continuous.mul h).integrable_of_hasCompactSupport hc.mul_right
  have fc := f.continuous
  --> fc : Continuous ⇑f
  have K (k : Fin 3) : HI (fun x => 2*f x*dS (ee k) f x*((x k-c k)/(‖x-c‖^2+ε)) + f x^2*(1/(‖x-c‖^2+ε)-2*((x k-c k)/(‖x-c‖^2+ε))^2)) 0 := by
    have n (x : Space) : ‖x-c‖^2+ε ≠ 0 := by positivity
    have cd : Continuous (dS (ee k) f) := SchwartzMap.continuous _
    have i1 : Integrable fun x => 2*f x*dS (ee k) f x*((x k-c k)/(‖x-c‖^2+ε)) := by
      simp_rw [mul_comm (2:ℝ), mul_assoc]; /-> ⊢ Integrable (fun x => f x * (2 * (((dS (ee k)) f) x * ((x.ofLp k - c.ofLp k) / (‖x - c‖ ^ 2 + ε))))) volume -/ exact I (by fun_prop (disch := exact n))
    have i2 : Integrable fun x => f x^2*(1/(‖x-c‖^2+ε)-2*((x k-c k)/(‖x-c‖^2+ε))^2) := by
      simp_rw [pow_two (f _), mul_assoc]; /-> ⊢ Integrable (fun x => f x * (f x * …)) volume -/ exact I (by fun_prop (disch := exact n))
    have := integral_bilinear_hasLineDerivAt_right_eq_neg_left_of_integrable (B := ContinuousLinearMap.mul ℝ ℝ) (v := ee k) (f := fun x => f x^2) (f' := fun x => 2*f x*dS (ee k) f x) (g := fun x : Space => (x k-c k)/(‖x-c‖^2+ε)) (g' := fun x : Space => 1/(‖x-c‖^2+ε)-2*((x k-c k)/(‖x-c‖^2+ε))^2) i1 i2
      (by simp_rw [ContinuousLinearMap.mul_apply', pow_two (f _), mul_assoc]; /-> ⊢ Integrable (fun x => f x * (f x * ((x.ofLp k - c.ofLp k) / (‖x - c‖ ^ 2 + ε)))) volume -/ exact I (by fun_prop (disch := exact n)))
      (fun x _ => (HasDerivAt.fun_pow (f.differentiableAt.hasFDerivAt.hasLineDerivAt (x := x) (ee k)) 2).congr_deriv (by simp [dS_ap]))
      (fun x _ => by
        --> x : Space;  x✝ : x ∈ tsupport fun x => f x ^ 2
        --> ⊢ HasLineDerivAt ℝ (fun x => (x.ofLp k - c.ofLp k) / (‖x - c‖ ^ 2 + ε)) … x (ee k)
        have d := (((hasDerivAt_id' (0:ℝ)).const_add (x k)).sub_const (c k)).fun_div (((((hasDerivAt_id' (0:ℝ)).smul_const (ee k)).const_add x).sub_const c).norm_sq.add_const ε) (n _)
        --> d : HasDerivAt (fun y => (x.ofLp k + y - c.ofLp k) / (‖x + y • ee k - c‖ ^ 2 + ε)) ((1 * (‖x + 0 • ee k - c‖ ^ 2 + ε) - (x.ofLp k + 0 - c.ofLp k) * (2 * inner ℝ (x + 0 • ee k - c) (1 • ee k))) / (‖x + 0 • ee k - c‖ ^ 2 + ε) ^ 2) 0
        unfold HasLineDerivAt; convert! d using 1
        --> ⊢ (fun t => … (x + t • ee k)) = fun y => (x.ofLp k + y - c.ofLp k) / (‖x + y • ee k - c‖ ^ 2 + ε)
        · simp
        --> ⊢ 1 / (‖x - c‖ ^ 2 + ε) - … = (1 * (‖x + 0 • ee k - c‖ ^ 2 + ε) - (x.ofLp k + 0 - c.ofLp k) * (2 * inner ℝ (x + 0 • ee k - c) (1 • ee k))) / (‖x + 0 • ee k - c‖ ^ 2 + ε) ^ 2
        · simp [EuclideanSpace.inner_single_right]; /-> ⊢ (‖x - c‖ ^ 2 + ε)⁻¹ - … = (‖x - c‖ ^ 2 + ε - (x.ofLp k - c.ofLp k) * (2 * (x.ofLp k - c.ofLp k))) / (‖x - c‖ ^ 2 + ε) ^ 2 -/ field_simp)
    --> this : ∫ (x : Space), ((ContinuousLinearMap.mul ℝ ℝ) (f x ^ 2)) (1 / (‖x - c‖ ^ 2 + ε) - 2 * ((x.ofLp k - c.ofLp k) / (‖x - c‖ ^ 2 + ε)) ^ 2) ∂volume = -∫ (x : Space), ((ContinuousLinearMap.mul ℝ ℝ) (2 * f x * ((dS (ee k)) f) x)) ((x.ofLp k - c.ofLp k) / (‖x - c‖ ^ 2 + ε)) ∂volume
    exact ((HI.of i1).add (.of i2)).cg (fun _ => rfl) (by simp only [ContinuousLinearMap.mul_apply'] at this; /-> this : ∫ (x : Space), f x ^ 2 * … ∂volume = -∫ (x : Space), 2 * f x * ((dS (ee k)) f) x * … ∂volume  ⊢ 0 = (∫ (x : Space), …) + ∫ (x : Space), … -/ linarith)
  have J := ((HI.of (gd_I f f)).mul 4).add ((HI.sum univ fun k _ => K k).mul (2))
  --> J : HI (fun x => 4 * gd f f x + 2 * ∑ i, (2 * f x * ((dS (ee i)) f) x * ((x.ofLp i - c.ofLp i) / (‖x - c‖ ^ 2 + ε)) + f x ^ 2 * (1 / (‖x - c‖ ^ 2 + ε) - 2 * ((x.ofLp i - c.ofLp i) / (‖x - c‖ ^ 2 + ε)) ^ 2))) ((4 * ∫ (x : Space), gd f f x) + 2 * ∑ i, 0)
  refine le_trans (integral_mono_of_nonneg (.of_forall fun x => by positivity) J.1 (.of_forall fun x => ?_)) (by rw [J.2]; /-> ⊢ (4 * ∫ (x : Space), gd f f x) + 2 * ∑ i, 0 ≤ 4 * ∫ (x : Space), gd f f x -/ simp)
  --> x : Space
  --> ⊢ (fun x => f x ^ 2 / (‖x - c‖ ^ 2 + ε)) x ≤ (fun x => 4 * gd f f x + 2 * ∑ i, (2 * f x * ((dS (ee i)) f) x * ((x.ofLp i - c.ofLp i) / (‖x - c‖ ^ 2 + ε)) + f x ^ 2 * (1 / (‖x - c‖ ^ 2 + ε) - 2 * ((x.ofLp i - c.ofLp i) / (‖x - c‖ ^ 2 + ε)) ^ 2))) x
  have n : 0 < ‖x-c‖^2+ε := by positivity
  rw [← sub_nonneg]
  --> ⊢ 0 ≤ … - (fun x => f x ^ 2 / (‖x - c‖ ^ 2 + ε)) x
  convert! (show 0 ≤ ∑ k, (2*dS (ee k) f x+f x*(x k-c k)/(‖x-c‖^2+ε))^2+5*ε*(f x/(‖x-c‖^2+ε))^2 by positivity) using 1
  --> ⊢ … = ∑ k, (2 * ((dS (ee k)) f) x + f x * (x.ofLp k - c.ofLp k) / (‖x - c‖ ^ 2 + ε)) ^ 2 + 5 * ε * (f x / (‖x - c‖ ^ 2 + ε)) ^ 2
  simp only [gd, Fin.sum_univ_three]; field_simp; simp [nsq]; ring

section
open FourierTransform
def FT : SS →ₗ[ℝ] 𝓢(Space, ℂ) := ((SchwartzMap.fourierTransformCLM ℝ).comp (SchwartzMap.postcompCLM Complex.ofRealCLM)).toLinearMap
lemma FT_ap (f) : FT f = 𝓕 (SchwartzMap.postcompCLM Complex.ofRealCLM f) := rfl
lemma FT_pl (f g : SS) : HI (fun k => inner ℝ (FT f k) (FT g k)) (∫ x, f x*g x) := by
  have I : Integrable fun k => inner ℂ (FT f k) (FT g k) := (FT g).integrable.mul_bdd (FT f).continuous.star.aestronglyMeasurable (.of_forall fun x => (norm_star _).trans_le ((FT f).norm_le_seminorm ℝ x))
  refine ⟨I.re, (integral_re I).trans ?_⟩
  --> ⊢ RCLike.re (∫ (x : Space), inner ℂ ((FT f) x) ((FT g) x)) = ∫ (x : Space), f x * g x
  rw [FT_ap, FT_ap, SchwartzMap.integral_inner_fourier_fourier]
  --> ⊢ RCLike.re (∫ (x : Space), inner ℂ (((SchwartzMap.postcompCLM Complex.ofRealCLM) f) x) (((SchwartzMap.postcompCLM Complex.ofRealCLM) g) x)) = ∫ (x : Space), f x * g x
  simp [← Complex.ofReal_mul, integral_complex_ofReal, mul_comm]
lemma FT_d (f v k) : FT (dS v f) k = 2*π*Complex.I*(inner ℝ k v : ℝ)*FT f k := by
  have : SchwartzMap.postcompCLM Complex.ofRealCLM (dS v f) = LineDeriv.lineDerivOp v (SchwartzMap.postcompCLM Complex.ofRealCLM f) := by
    ext x; /-> x : Space  ⊢ (… ((dS v) f)) x = (LineDeriv.lineDerivOp v …) x -/ exact (congrArg (· v) (Complex.ofRealCLM.hasFDerivAt.comp x f.differentiableAt.hasFDerivAt).fderiv).symm
  have t : (inner ℝ · v : Space → ℝ).HasTemperateGrowth := by fun_prop
  rw [FT_ap, this, SchwartzMap.fourier_lineDerivOp_eq]; /-> ⊢ ((2 * ↑π * Complex.I) • (SchwartzMap.smulLeftCLM ℂ fun x => inner ℝ x v) (𝓕 ((SchwartzMap.postcompCLM Complex.ofRealCLM) f))) k = … -/ simp [t, FT_ap, mul_assoc]
lemma cgi {b : ℝ} (h : 0 < b) (r : ℝ) (w : Space) : ∫ v : Space, Complex.exp (-b*‖v‖^2+r*Complex.I*(inner ℝ w v : ℝ)) = (p32 (π/b)*rexp (-(r^2*‖w‖^2/(4*b))) : ℝ) := by
  rw [GaussianFourier.integral_cexp_neg_mul_sq_norm_add (by simpa), ← p32_eq (by positivity), Complex.ofReal_mul, Complex.ofReal_cpow (by positivity)]
  --> ⊢ (↑π / ↑b) ^ (↑(Module.finrank ℝ Space) / 2) * Complex.exp ((↑r * Complex.I) ^ 2 * ↑‖w‖ ^ 2 / (4 * ↑b)) = ↑(π / b) ^ ↑(3 / 2) * ↑(rexp (-(r ^ 2 * ‖w‖ ^ 2 / (4 * b))))
  simp [mul_pow, neg_div]
lemma FT_g {a} (h : 0 < a) (c k) : FT (gS h c) k = (p32 (π/a) : ℝ)*Complex.exp (-(π^2/a)*‖k‖^2-2*π*Complex.I*(inner ℝ c k : ℝ)) := by
  rw [FT_ap, SchwartzMap.fourier_coe, Real.fourier_eq', ← integral_add_right_eq_self _ c]
  --> ⊢ ∫ (x : Space), Complex.exp (↑(-2 * π * inner ℝ (x + c) k) * Complex.I) • ((SchwartzMap.postcompCLM Complex.ofRealCLM) (gS h c)) (x + c) ∂volume = …
  have := congrArg (·*Complex.exp (-2*π*Complex.I*(inner ℝ c k : ℝ))) (cgi h (-2*π) k)
  --> this : (∫ (v : Space), Complex.exp (-↑a * ↑‖v‖ ^ 2 + ↑(-2 * π) * Complex.I * ↑(inner ℝ k v))) * Complex.exp (-2 * ↑π * Complex.I * ↑(inner ℝ c k)) = ↑(p32 (π / a) * rexp (-((-2 * π) ^ 2 * ‖k‖ ^ 2 / (4 * a)))) * Complex.exp (-2 * ↑π * Complex.I * ↑(inner ℝ c k))
  simp only [← integral_mul_const] at this
  --> this : ∫ (a_1 : Space), Complex.exp (-↑a * ↑‖a_1‖ ^ 2 + ↑(-2 * π) * Complex.I * ↑(inner ℝ k a_1)) * … = …
  convert! this using 1
  --> ⊢ … = ∫ (a_1 : Space), Complex.exp (-↑a * ↑‖a_1‖ ^ 2 + ↑(-2 * π) * Complex.I * ↑(inner ℝ k a_1)) * Complex.exp (-2 * ↑π * Complex.I * ↑(inner ℝ c k))
  · congr 1; ext x; simp [ga, ← Complex.exp_add, inner_add_right, real_inner_comm k]; /-> x : Space  ⊢ Complex.exp (-(2 * ↑π * (↑(inner ℝ k x) + ↑(inner ℝ k c)) * Complex.I) + -(↑a * ↑‖x‖ ^ 2)) = Complex.exp (-(↑a * ↑‖x‖ ^ 2) + -(2 * ↑π * Complex.I * ↑(inner ℝ k x)) + -(2 * ↑π * Complex.I * ↑(inner ℝ k c))) -/ ring_nf
  --> ⊢ … = ↑(p32 (π / a) * rexp (-((-2 * π) ^ 2 * ‖k‖ ^ 2 / (4 * a)))) * Complex.exp (-2 * ↑π * Complex.I * ↑(inner ℝ c k))
  · push_cast; rw [mul_assoc (p32 _ : ℂ), ← Complex.exp_add]; /-> ⊢ … = ↑(p32 (π / a)) * Complex.exp (-((-2 * ↑π) ^ 2 * ↑‖k‖ ^ 2 / (4 * ↑a)) + -2 * ↑π * Complex.I * ↑(inner ℝ c k)) -/ ring_nf
lemma FT_h {a b t : ℝ} (ha : 0 < a) (hb : 0 < b) (ht : 0 < t) (c d) : HI (fun k => inner ℝ (FT (gS ha c) k) (FT (gS hb d) k)*rexp (-(π^2*‖k‖^2)*t)) (p32 (π/(a+b))*kk (a*b/(a+b)) t (‖c-d‖^2)) := by
  have p : 0 < π^2*(1/a+1/b+t) := by positivity
  have I := GaussianFourier.integrable_cexp_neg_mul_sq_norm_add (b := (π^2*(1/a+1/b+t) : ℝ)) p ((2*π : ℝ)*Complex.I) (c-d)
  --> I : Integrable (fun v => Complex.exp (-↑(π ^ 2 * (1 / a + 1 / b + t)) * ↑‖v‖ ^ 2 + ↑(2 * π) * Complex.I * ↑(inner ℝ (c - d) v))) volume
  have H : HI _ _ := ⟨I.re, integral_re I⟩
  --> H : HI (fun x => RCLike.re (Complex.exp (-↑(π ^ 2 * (1 / a + 1 / b + t)) * ↑‖x‖ ^ 2 + ↑(2 * π) * Complex.I * ↑(inner ℝ (c - d) x)))) (RCLike.re (∫ (x : Space), Complex.exp (-↑(π ^ 2 * (1 / a + 1 / b + t)) * ↑‖x‖ ^ 2 + ↑(2 * π) * Complex.I * ↑(inner ℝ (c - d) x))))
  rw [cgi p] at H
  --> H : HI … (RCLike.re ↑(p32 (π / (π ^ 2 * (1 / a + 1 / b + t))) * rexp (-((2 * π) ^ 2 * ‖c - d‖ ^ 2 / (4 * (π ^ 2 * (1 / a + 1 / b + t)))))))
  refine (H.mul (p32 (π/a)*p32 (π/b))).cg (fun k => ?_) ?_
  --> k : Space
  --> ⊢ … = p32 (π / a) * p32 (π / b) * RCLike.re (Complex.exp (-↑(π ^ 2 * (1 / a + 1 / b + t)) * ↑‖k‖ ^ 2 + ↑(2 * π) * Complex.I * ↑(inner ℝ (c - d) k)))
  · rw [Complex.inner, RCLike.re_to_complex, ← Complex.re_ofReal_mul, ← Complex.re_mul_ofReal]; congr 1
    --> ⊢ (FT (gS hb d)) k * (starRingEnd ℂ) ((FT (gS ha c)) k) * ↑(rexp (-(π ^ 2 * ‖k‖ ^ 2) * t)) = ↑(p32 (π / a) * p32 (π / b)) * Complex.exp …
    have q (x y u v w z : ℂ) (h : u+v+w = z) : y*Complex.exp u*(x*Complex.exp v)*Complex.exp w = x*y*Complex.exp z := by simp only [← h, Complex.exp_add]; /-> ⊢ … = x * y * (Complex.exp u * Complex.exp v * Complex.exp w) -/ ring
    simp only [FT_g, map_mul, ← Complex.exp_conj, Complex.conj_ofReal]; push_cast
    --> ⊢ ↑(p32 (π / b)) * Complex.exp (-(↑π ^ 2 / ↑b) * ↑‖k‖ ^ 2 - 2 * ↑π * Complex.I * ↑(inner ℝ d k)) * (↑(p32 (π / a)) * Complex.exp ((starRingEnd ℂ) (-(↑π ^ 2 / ↑a) * ↑‖k‖ ^ 2 - 2 * ↑π * Complex.I * ↑(inner ℝ c k)))) * Complex.exp (-(↑π ^ 2 * ↑‖k‖ ^ 2) * ↑t) = ↑(p32 (π / a)) * ↑(p32 (π / b)) * Complex.exp (-(↑π ^ 2 * (1 / ↑a + 1 / ↑b + ↑t)) * ↑‖k‖ ^ 2 + 2 * ↑π * Complex.I * ↑(inner ℝ (c - d) k))
    apply q; simp [inner_sub_left, map_ofNat]; /-> ⊢ -(↑π ^ 2 / ↑b * ↑‖k‖ ^ 2) - 2 * ↑π * Complex.I * ↑(inner ℝ d k) + (-(↑π ^ 2 / ↑a * ↑‖k‖ ^ 2) + 2 * ↑π * Complex.I * ↑(inner ℝ c k)) + -(↑π ^ 2 * ↑‖k‖ ^ 2 * ↑t) = -(↑π ^ 2 * ((↑a)⁻¹ + (↑b)⁻¹ + ↑t) * ↑‖k‖ ^ 2) + 2 * ↑π * Complex.I * (↑(inner ℝ c k) - ↑(inner ℝ d k)) -/ ring
  --> ⊢ p32 (π / (a + b)) * … = p32 (π / a) * p32 (π / b) * RCLike.re ↑(p32 (π / (π ^ 2 * (1 / a + 1 / b + t))) * rexp (-((2 * π) ^ 2 * ‖c - d‖ ^ 2 / (4 * (π ^ 2 * (1 / a + 1 / b + t))))))
  · rw [RCLike.re_to_complex, Complex.ofReal_re]; simp only [kk]
    --> ⊢ p32 (π / (a + b)) * (p32 (1 / (1 + a * b / (a + b) * t)) * rexp (-(a * b / (a + b) * (1 / (1 + a * b / (a + b) * t)) * ‖c - d‖ ^ 2))) = p32 (π / a) * p32 (π / b) * …
    rw [← mul_assoc (p32 _), ← mul_assoc (p32 _*_), ← p32_mul (by positivity), ← p32_mul (by positivity), ← p32_mul (by positivity)]
    --> ⊢ p32 (π / (a + b) * (1 / (1 + a * b / (a + b) * t))) * … = p32 (π / a * (π / b) * (π / (π ^ 2 * (1 / a + 1 / b + t)))) * …
    congr 2 <;> field_simp <;> ring
lemma baz (f : SS) (n : ℕ) (a s : ℕ → ℝ) (h : ∀ i, 0 < a i) (c : ℕ → Space) : 2*∫ x, f x*(∑ i ∈ range n, s i • gS (h i) (c i)) x ≤ (∫ x, gd f f x) +
    ∑ i ∈ range n, ∑ j ∈ range n, s i*s j*(p32 (π/(a i+a j))/(2*(a i*a j/(a i+a j)))*bo (a i*a j/(a i+a j)*‖c i-c j‖^2)) := by
  set g := ∑ i ∈ range n, s i • gS (h i) (c i) with hg
  --> ⊢ 2 * ∫ (x : Space), f x * g x ≤ …
  have H (t) (ht : 0 < t) := (HI.sum (range n) fun i _ => HI.sum (range n) fun j _ => (FT_h (h i) (h j) ht (c i) (c j)).mul (s i*s j)).cg (g := fun k => ‖FT g k‖^2*rexp (-(π^2*‖k‖^2)*t)) (fun k => by
    --> t : ℝ;  ht : 0 < t;  k : Space
    --> ⊢ ‖(FT g) k‖ ^ 2 * rexp (-(π ^ 2 * ‖k‖ ^ 2) * t) = ∑ i ∈ range n, ∑ i_1 ∈ range n, s i * s i_1 * (inner ℝ ((FT (gS ⋯ (c i))) k) ((FT (gS ⋯ (c i_1))) k) * rexp (-(π ^ 2 * ‖k‖ ^ 2) * t))
    rw [← real_inner_self_eq_norm_sq]; simp only [hg, map_sum, map_smul, SchwartzMap.sum_apply, SchwartzMap.smul_apply]
    --> ⊢ inner ℝ (∑ x ∈ range n, s x • (FT (gS ⋯ (c x))) k) (∑ x ∈ range n, s x • (FT (gS ⋯ (c x))) k) * rexp (-(π ^ 2 * ‖k‖ ^ 2) * t) = …
    rw [sum_inner]; simp only [inner_sum, real_inner_smul_left, real_inner_smul_right, sum_mul]
    --> ⊢ ∑ x ∈ range n, ∑ i ∈ range n, s i * (s x * inner ℝ ((FT (gS ⋯ (c x))) k) ((FT (gS ⋯ (c i))) k)) * rexp (-(π ^ 2 * ‖k‖ ^ 2) * t) = …
    exact sum_congr rfl fun _ _ => sum_congr rfl fun _ _ => by ring) rfl
  --> H : ∀ (t : ℝ), 0 < t → HI (fun k => ‖(FT g) k‖ ^ 2 * rexp (-(π ^ 2 * ‖k‖ ^ 2) * t)) (∑ i ∈ range n, ∑ i_1 ∈ range n, s i * s i_1 * (p32 (π / (a i + a i_1)) * kk (a i * a i_1 / (a i + a i_1)) t (‖c i - c i_1‖ ^ 2)))
  have u (i j) := sub2 (s := a i*a j/(a i+a j)) (by have := h i; have := h j; positivity) (‖c i-c j‖^2)
  --> u : ∀ (i j : ℕ), IntegrableOn (fun t => kk (a i * a j / (a i + a j)) t (‖c i - c j‖ ^ 2)) (Set.Ioi 0) volume ∧ ∫ (t : ℝ) in Set.Ioi 0, kk (a i * a j / (a i + a j)) t (‖c i - c j‖ ^ 2) = 2 / (a i * a j / (a i + a j)) * bo (a i * a j / (a i + a j) * ‖c i - c j‖ ^ 2)
  have v (i j) := ((u i j).1.const_mul (p32 (π/(a i+a j)))).const_mul (s i*s j)
  --> v : ∀ (i j : ℕ), Integrable (fun x => s i * s j * (p32 (π / (a i + a j)) * kk (a i * a j / (a i + a j)) x (‖c i - c j‖ ^ 2))) (volume.restrict (Set.Ioi 0))
  have cg := (FT g).continuous
  --> cg : Continuous ⇑(FT g)
  have T : HI _ _ := ton (h := fun k => ‖FT g k‖^2/(π^2*‖k‖^2)) (by unfold Function.uncurry; fun_prop) (fun _ _ => by positivity) (fun t ht => (H t ht).1) (fun t ht => (H t ht).2)
    (integrable_finset_sum _ fun i _ => integrable_finset_sum _ fun j _ => v i j) (fun k => by
      --> k : Space
      --> ⊢ ∫ (t : ℝ) in Set.Ioi 0, ‖(FT g) k‖ ^ 2 * rexp (-(π ^ 2 * ‖k‖ ^ 2) * t) = ‖(FT g) k‖ ^ 2 / (π ^ 2 * ‖k‖ ^ 2)
      by_cases z : k = 0
      --> z : k = 0
      · simp [z, Measure.real]
      --> z : ¬k = 0
      rw [integral_const_mul, integral_exp_mul_Ioi (by rw [neg_lt_zero]; positivity)]; simp; /-> ⊢ ‖(FT g) k‖ ^ 2 * ((‖k‖ ^ 2)⁻¹ * (π ^ 2)⁻¹) = ‖(FT g) k‖ ^ 2 / (π ^ 2 * ‖k‖ ^ 2) -/ ring)
  --> T : HI (fun k => ‖(FT g) k‖ ^ 2 / (π ^ 2 * ‖k‖ ^ 2)) (∫ (t : ℝ) in Set.Ioi 0, ∑ i ∈ range n, ∑ i_1 ∈ range n, s i * s i_1 * (p32 (π / (a i + a i_1)) * kk (a i * a i_1 / (a i + a i_1)) t (‖c i - c i_1‖ ^ 2)))
  have A := (HI.sum univ fun k _ => FT_pl (dS (ee k) f) (dS (ee k) f)).add (T.mul (1/4))
  --> A : HI (fun x => ∑ i, inner ℝ ((FT ((dS (ee i)) f)) x) ((FT ((dS (ee i)) f)) x) + 1 / 4 * (‖(FT g) x‖ ^ 2 / (π ^ 2 * ‖x‖ ^ 2))) ((∑ i, ∫ (x : Space), ((dS (ee i)) f) x * ((dS (ee i)) f) x) + 1 / 4 * ∫ (t : ℝ) in Set.Ioi 0, ∑ i ∈ range n, ∑ i_1 ∈ range n, s i * s i_1 * (p32 (π / (a i + a i_1)) * kk (a i * a i_1 / (a i + a i_1)) t (‖c i - c i_1‖ ^ 2)))
  have B := (FT_pl f g).mul 2
  --> B : HI (fun x => 2 * inner ℝ ((FT f) x) ((FT g) x)) (2 * ∫ (x : Space), f x * g x)
  refine B.2.ge.trans ((integral_mono_ae B.1 A.1 ?_).trans_eq (A.2.trans ?_))
  --> ⊢ (fun x => 2 * inner ℝ ((FT f) x) ((FT g) x)) ≤ᵐ[volume] fun x => ∑ i, inner ℝ ((FT ((dS (ee i)) f)) x) ((FT ((dS (ee i)) f)) x) + 1 / 4 * (‖(FT g) x‖ ^ 2 / (π ^ 2 * ‖x‖ ^ 2))
  · filter_upwards [Measure.ae_ne volume 0] with k z
    --> k : Space;  z : k ≠ 0
    --> ⊢ 2 * inner ℝ ((FT f) k) ((FT g) k) ≤ ∑ i, inner ℝ ((FT ((dS (ee i)) f)) k) ((FT ((dS (ee i)) f)) k) + 1 / 4 * (‖(FT g) k‖ ^ 2 / (π ^ 2 * ‖k‖ ^ 2))
    have e : ∑ i, inner ℝ (FT (dS (ee i) f) k) (FT (dS (ee i) f) k) = 4*π^2*‖k‖^2*‖FT f k‖^2 := by
      simp only [real_inner_self_eq_norm_sq, FT_d]; simp [mul_pow, nsq, Fin.sum_univ_three, EuclideanSpace.inner_single_right]; /-> ⊢ 2 ^ 2 * π ^ 2 * k.ofLp 0 ^ 2 * ‖(FT f) k‖ ^ 2 + 2 ^ 2 * π ^ 2 * k.ofLp 1 ^ 2 * ‖(FT f) k‖ ^ 2 + 2 ^ 2 * π ^ 2 * k.ofLp 2 ^ 2 * ‖(FT f) k‖ ^ 2 = 4 * π ^ 2 * (k.ofLp 0 ^ 2 + k.ofLp 1 ^ 2 + k.ofLp 2 ^ 2) * ‖(FT f) k‖ ^ 2 -/ ring
    rw [e]; grw [real_inner_le_norm]; rw [← sub_nonneg]
    --> ⊢ 0 ≤ 4 * π ^ 2 * ‖k‖ ^ 2 * ‖(FT f) k‖ ^ 2 + … - 2 * (‖(FT f) k‖ * ‖(FT g) k‖)
    have : 0 < ‖k‖ := by positivity
    convert! sq_nonneg (2*π*‖k‖*‖FT f k‖-‖FT g k‖/(2*π*‖k‖)) using 1; field_simp; /-> ⊢ 2 ^ 2 * (4 ^ 2 * π ^ 4 * ‖k‖ ^ 4 * ‖(FT f) k‖ ^ 2 + ‖(FT g) k‖ ^ 2 - 4 * π ^ 2 * ‖k‖ ^ 2 * ‖(FT f) k‖ * ‖(FT g) k‖ * 2) = 4 * (π ^ 2 * ‖k‖ ^ 2 * ‖(FT f) k‖ * 2 ^ 2 - ‖(FT g) k‖) ^ 2 -/ ring
  --> ⊢ (∑ i, ∫ (x : Space), ((dS (ee i)) f) x * ((dS (ee i)) f) x) + 1 / 4 * ∫ (t : ℝ) in Set.Ioi 0, ∑ i ∈ range n, ∑ i_1 ∈ range n, s i * s i_1 * (p32 (π / (a i + a i_1)) * kk (a i * a i_1 / (a i + a i_1)) t (‖c i - c i_1‖ ^ 2)) = …
  · congr 1
    --> ⊢ ∑ i, ∫ (x : Space), ((dS (ee i)) f) x * ((dS (ee i)) f) x = ∫ (x : Space), gd f f x
    · exact (integral_finset_sum _ fun _ _ => S_I _ _).symm
    --> ⊢ 1 / 4 * ∫ (t : ℝ) in Set.Ioi 0, ∑ i ∈ range n, ∑ i_1 ∈ range n, s i * s i_1 * (p32 (π / (a i + a i_1)) * kk (a i * a i_1 / (a i + a i_1)) t (‖c i - c i_1‖ ^ 2)) = ∑ i ∈ range n, ∑ j ∈ range n, s i * s j * (p32 (π / (a i + a j)) / (2 * (a i * a j / (a i + a j))) * bo (a i * a j / (a i + a j) * ‖c i - c j‖ ^ 2))
    rw [integral_finset_sum _ fun i _ => integrable_finset_sum _ fun j _ => v i j, mul_sum]
    --> ⊢ ∑ i ∈ range n, 1 / 4 * ∫ (a_1 : ℝ) in Set.Ioi 0, ∑ i_1 ∈ range n, s i * s i_1 * (p32 (π / (a i + a i_1)) * kk (a i * a i_1 / (a i + a i_1)) a_1 (‖c i - c i_1‖ ^ 2)) = …
    refine sum_congr rfl fun i _ => ?_
    --> i : ℕ;  x✝ : i ∈ range n
    --> ⊢ 1 / 4 * ∫ (a_1 : ℝ) in Set.Ioi 0, ∑ i_1 ∈ range n, s i * s i_1 * (p32 (π / (a i + a i_1)) * kk (a i * a i_1 / (a i + a i_1)) a_1 (‖c i - c i_1‖ ^ 2)) = ∑ j ∈ range n, s i * s j * (p32 (π / (a i + a j)) / (2 * (a i * a j / (a i + a j))) * bo (a i * a j / (a i + a j) * ‖c i - c j‖ ^ 2))
    rw [integral_finset_sum _ fun j _ => v i j, mul_sum]
    --> ⊢ ∑ i_1 ∈ range n, 1 / 4 * ∫ (a_1 : ℝ) in Set.Ioi 0, … = …
    refine sum_congr rfl fun j _ => ?_
    --> j : ℕ;  x✝ : j ∈ range n
    --> ⊢ 1 / 4 * ∫ (a_1 : ℝ) in Set.Ioi 0, s i * s j * (p32 (π / (a i + a j)) * kk (a i * a j / (a i + a j)) a_1 (‖c i - c j‖ ^ 2)) = …
    rw [integral_const_mul, integral_const_mul, (u i j).2]; generalize a i*a j/(a i+a j) = m; /-> m : ℝ  ⊢ 1 / 4 * (s i * s j * (p32 (π / (a i + a j)) * (2 / m * bo (m * ‖c i - c j‖ ^ 2)))) = s i * s j * (p32 (π / (a i + a j)) / (2 * m) * bo (m * ‖c i - c j‖ ^ 2)) -/ ring
end

class Wt (X : Type) [MeasureSpace X] where
  w : X → ℝ
  p : ∀ x, 0 < w x
  I : Integrable fun x => w x*w x
section
variable {X Y : Type} [MeasureSpace X] [MeasureSpace Y] [Wt X] [Wt Y]
instance : Wt (X × Y) := ⟨fun z => Wt.w z.1*Wt.w z.2, fun _ => mul_pos (Wt.p _) (Wt.p _), (Wt.I.mul_prod Wt.I).congr (.of_forall fun _ => mul_mul_mul_comm ..)⟩
instance [SigmaFinite (volume : Measure X)] {n} : Wt (Fin n → X) := ⟨fun x => ∏ i, Wt.w (x i), fun _ => prod_pos fun _ _ => Wt.p _, by simp_rw [← prod_mul_distrib]; /-> ⊢ Integrable (fun x => ∏ x_1, Wt.w (x x_1) * Wt.w (x x_1)) volume -/ exact Integrable.fintype_prod fun _ => Wt.I⟩
def Gd (f : X → ℝ) := Measurable f ∧ ∃ C, ∀ x, ‖f x‖ ≤ C*Wt.w x
lemma Gd.add {f g : X → ℝ} : Gd f → Gd g → Gd fun x => f x+g x := fun ⟨a,_,b⟩ ⟨c,_,d⟩ => ⟨a.add c, _, fun x => (norm_add_le_of_le (b x) (d x)).trans_eq (add_mul ..).symm⟩
lemma Gd.sub {f g : X → ℝ} : Gd f → Gd g → Gd fun x => f x-g x := fun ⟨a,_,b⟩ ⟨c,_,d⟩ => ⟨a.sub c, _, fun x => (norm_sub_le_of_le (b x) (d x)).trans_eq (add_mul ..).symm⟩
lemma Gd.bd {f g : X → ℝ} : Gd g → Bd f → Gd fun x => f x*g x := fun ⟨c,_,d⟩ ⟨a,_,b⟩ => ⟨a.mul c, _, fun x => (norm_mul_le_of_le (b x) (d x)).trans_eq (mul_assoc ..).symm⟩
lemma Gd.mul {g : X → ℝ} (h : Gd g) (c) : Gd fun x => c*g x := h.bd (.c c)
lemma Gd.I {f g : X → ℝ} : Gd f → Gd g → Integrable fun x => f x*g x := fun ⟨a,C,b⟩ ⟨c,D,d⟩ =>
  (Wt.I.const_mul (C*D)).mono' (a.mul c).aestronglyMeasurable (.of_forall fun x => (norm_mul_le_of_le (b x) (d x)).trans_eq (by ring))
lemma Gd.tp {f : X → ℝ} {g : Y → ℝ} : Gd f → Gd g → Gd fun z : X × Y => f z.1*g z.2 := fun ⟨a,C,b⟩ ⟨c,D,d⟩ =>
  ⟨by fun_prop, C*D, fun x => (norm_mul_le_of_le (b _) (d _)).trans_eq (mul_mul_mul_comm ..)⟩
lemma Gd.comp {f : X → ℝ} (h : Gd f) (g : Y → X) (m : Measurable g) (c) (e : ∀ y, Wt.w (g y) = c*Wt.w y) : Gd fun y => f (g y) :=
  let ⟨a,C,b⟩ := h; ⟨a.comp m, C*c, fun y => (b _).trans_eq (by rw [e, mul_assoc])⟩
variable (X) in
def GS : Submodule ℝ (X → ℝ) where
  carrier := {f | Gd f}
  add_mem' := Gd.add
  zero_mem' := ⟨measurable_const, 0, by simp⟩
  smul_mem' c _ h := Gd.mul h c
lemma gs (f : GS X) : Gd f.1 := f.2
def ip : GS X →ₗ[ℝ] GS X →ₗ[ℝ] ℝ := LinearMap.mk₂ ℝ (fun f g => ∫ x, f.1 x*g.1 x)
  (fun f g h => by simpa [add_mul] using integral_add ((gs f).I h.2) ((gs g).I h.2)) (fun _ _ _ => by simp [mul_assoc, integral_const_mul])
  (fun f g h => by simpa [mul_add] using integral_add ((gs f).I g.2) ((gs f).I h.2)) (fun c _ _ => by simp [mul_left_comm _ c, integral_const_mul])
lemma ip_hi (f g : GS X) : HI (fun x => f.1 x*g.1 x) (ip f g) := ⟨(gs f).I g.2, rfl⟩
lemma ip_c (f g : GS X) : ip f g = ip g f := (ip_hi f g).cg (fun _ => mul_comm ..) rfl |>.2.symm
lemma ip_nn (f : GS X) : 0 ≤ ip f f := (ip_hi f f).nn fun _ => mul_self_nonneg _
lemma ip_psd {n A} (h : psd n A) (f : ℕ → GS X) : 0 ≤ ∑ i ∈ range n, ∑ j ∈ range n, A i j*ip (f i) (f j) :=
  (HI.sum _ fun i _ => HI.sum _ fun j _ => (ip_hi _ _).mul _).nn fun x => (h fun i => (f i).1 x).trans_eq (by congr! 2; /-> a✝¹ : x✝¹ ∈ range n;  a✝ : x✝ ∈ range n  ⊢ ↑(f x✝¹) x * A x✝¹ x✝ * ↑(f x✝) x = A x✝¹ x✝ * (↑(f x✝¹) x * ↑(f x✝) x) -/ ring)
variable [SigmaFinite (volume : Measure X)] {n : ℕ}
@[fun_prop] lemma m_cons {Z} [MeasurableSpace Z] {f : Z → X} {g : Z → Fin n → X} (a : Measurable f) (b : Measurable g) : Measurable fun z => Matrix.vecCons (f z) (g z) :=
  measurable_pi_iff.2 fun i => Fin.cases a (fun j => measurable_pi_iff.1 b j) i
open Matrix (vecCons vecTail)
lemma w_cons (a : X) (l : Fin n → X) : Wt.w (vecCons a l) = Wt.w a*Wt.w l := Fin.prod_univ_succ _
lemma vc_ind {P : (Fin (n+1) → X) → Prop} (h : ∀ a l, P (vecCons a l)) (x) : P x := Matrix.cons_head_tail x ▸ h _ _
lemma HI.cons {f : (Fin (n+1) → X) → ℝ} {r} (h : HI f r) : HI (fun z : X × (Fin n → X) => f (vecCons z.1 z.2)) r := by
  have m := (volume_preserving_piFinSuccAbove (fun _ : Fin (n+1) => X) 0).symm
  --> m : MeasurePreserving (⇑(MeasurableEquiv.piFinSuccAbove (fun x => X) 0).symm) volume volume
  refine HI.cg ⟨m.integrable_comp_of_integrable h.1, m.integral_comp' f⟩ (fun z => ?_) h.2.symm
  --> z : X × (Fin n → X)
  --> ⊢ f (vecCons z.1 z.2) = (f ∘ ⇑(MeasurableEquiv.piFinSuccAbove (fun x => X) 0).symm) z
  simp [vecCons]; /-> ⊢ f (Fin.cons z.1 z.2) = f ((Fin.consEquiv fun x => X) z) -/ rfl
lemma HI.i1 {f : (Fin (n+1) → X) → ℝ} {r} (h : HI f r) : HI (fun l => ∫ a, f (vecCons a l)) r := ⟨h.cons.1.integral_prod_right, (integral_prod_symm _ h.cons.1).symm.trans h.cons.2⟩
lemma HI.i2 {f : (Fin (n+1) → X) → ℝ} {r} (h : HI f r) : HI (fun a => ∫ l, f (vecCons a l)) r := ⟨h.cons.1.integral_prod_left, (integral_prod _ h.cons.1).symm.trans h.cons.2⟩
abbrev Fn_ (X : Type) (n : ℕ) := (Fin n → X) → ℝ
def sl (F : Fn_ X (n+1)) (a : X) : Fn_ X n := fun l => F (vecCons a l)
def an0 (p : X → ℝ) (F : Fn_ X (n+1)) : Fn_ X n := fun l => ∫ a, p a*F (vecCons a l)
def cr0 (p : X → ℝ) : {n : ℕ} → Fn_ X n → Fn_ X (n+1)
  | 0, F => fun x => p (x 0)*F (vecTail x)
  | _+1, F => fun x => p (x 0)*F (vecTail x) - cr0 p (sl F (x 0)) (vecTail x)
variable {p q : X → ℝ}
lemma cr_0 (F : Fn_ X 0) (a l) : cr0 p F (vecCons a l) = p a*F l := by simp [cr0]
lemma cr_s (F : Fn_ X (n+1)) (a l) : cr0 p F (vecCons a l) = p a*F l - cr0 p (sl F a) l := by rw [cr0]; /-> ⊢ (fun x => p (x 0) * F (vecTail x) - cr0 p (sl F (x 0)) (vecTail x)) (vecCons a l) = p a * F l - cr0 p (sl F a) l -/ simp
lemma Gd.sl {F : Fn_ X (n+1)} (h : Gd F) (a) : Gd (sl F a) := h.comp _ (by fun_prop) _ (w_cons a)
lemma Gd.s1 {F : Fn_ X (n+1)} (h : Gd F) (l) : Gd fun a => F (vecCons a l) := h.comp _ (by fun_prop) _ fun a => (w_cons a l).trans (mul_comm ..)
lemma Gd.an {F : Fn_ X (n+1)} : Gd F → Gd p → Gd (an0 p F) := fun ⟨a,C,b⟩ ⟨c,D,d⟩ =>
  ⟨(StronglyMeasurable.integral_prod_left' (f := fun z : X × _ => p z.1*F (vecCons z.1 z.2)) ((c.comp measurable_fst).mul (a.comp (m_cons measurable_fst measurable_snd))).stronglyMeasurable).measurable, C*D*∫ x : X, Wt.w x*Wt.w x, fun l =>
    (norm_integral_le_of_norm_le (Wt.I.const_mul (C*D*Wt.w l)) (.of_forall fun x => (norm_mul_le_of_le (d _) (b _)).trans_eq (by rw [w_cons]; ring))).trans_eq (by rw [integral_const_mul]; /-> ⊢ C * D * Wt.w l * ∫ (a : X), Wt.w a * Wt.w a = (C * D * ∫ (x : X), Wt.w x * Wt.w x) * Wt.w l -/ ring)⟩
lemma cr_sum (F : Fn_ X n) (x) : cr0 p F x = ∑ i : Fin (n+1), (-1)^i.1*(p (x i)*F fun j => x (i.succAbove j)) := by
  induction n with
  --> F : Fn_ X 0;  x : Fin (0 + 1) → X
  | zero => simp [cr0]; left; /-> ⊢ F (vecTail x) = F fun j => x j.succ -/ rfl
  | succ n ih =>
    --> ih : ∀ (F : Fn_ X n) (x : Fin (n + 1) → X), cr0 p F x = ∑ i, (-1) ^ ↑i * (p (x i) * F fun j => x (i.succAbove j))
    --> F : Fn_ X (n + 1);  x : Fin (n + 1 + 1) → X
    rw [cr0, Fin.sum_univ_succ]; simp only [ih, sl, sub_eq_add_neg, ← sum_neg_distrib]; congr 1
    --> ⊢ p (x 0) * F (vecTail x) = (-1) ^ ↑0 * (p (x 0) * F fun j => x (Fin.succAbove 0 j))
    · simp; left; rfl
    --> ⊢ ∑ x_1, -((-1) ^ ↑x_1 * (p (vecTail x x_1) * F (vecCons (x 0) fun j => vecTail x (x_1.succAbove j)))) = ∑ i, (-1) ^ ↑i.succ * (p (x i.succ) * F fun j => x (i.succ.succAbove j))
    refine sum_congr rfl fun i _ => ?_
    --> i : Fin (n + 1);  x✝ : i ∈ univ
    --> ⊢ -((-1) ^ ↑i * (p (vecTail x i) * F (vecCons (x 0) fun j => vecTail x (i.succAbove j)))) = …
    have : (fun j => x (i.succ.succAbove j)) = vecCons (x 0) fun j => vecTail x (i.succAbove j) := by
      ext j; /-> j : Fin (n + 1)  ⊢ x (i.succ.succAbove j) = vecCons (x 0) (fun j => vecTail x (i.succAbove j)) j -/ cases j using Fin.cases <;> simp [vecTail]
    rw [this]; /-> ⊢ … = (-1) ^ ↑i.succ * (p (x i.succ) * F (vecCons (x 0) fun j => vecTail x (i.succAbove j))) -/ simp [pow_succ, vecTail]
lemma Gd.sum {ι} (s : Finset ι) {f : ι → Y → ℝ} (h : ∀ i, Gd (f i)) : Gd fun x => ∑ i ∈ s, f i x := by
  rw [← Finset.sum_fn]; /-> ⊢ Gd (∑ c ∈ s, f c) -/ exact (GS Y).sum_mem fun i _ => h i
lemma Gd.cr {F : Fn_ X n} (h : Gd F) (k : Gd p) : Gd (cr0 p F) := by
  rw [funext (cr_sum F)]
  --> ⊢ Gd fun x => ∑ i, (-1) ^ ↑i * (p (x i) * F fun j => x (i.succAbove j))
  exact Gd.sum _ fun i => ((k.tp h).comp (fun x : Fin (n+1) → X => (x i, fun j => x (i.succAbove j))) (by fun_prop) 1 fun x => by rw [one_mul]; exact (Fin.prod_univ_succAbove (fun i => Wt.w (x i)) i).symm).mul _
def An : {n : ℕ} → Fn_ X n → Prop
  | 0, _ => True
  | 1, _ => True
  | _+2, F => (∀ a b l, F (vecCons a (vecCons b l)) = -F (vecCons b (vecCons a l))) ∧ ∀ a, An (sl F a)
lemma An.sl {F : Fn_ X (n+1)} (h : An F) (a) : An (sl F a) := by cases n; trivial; /-> F : Fn_ X (n✝ + 1 + 1) -/ exact h.2 a
lemma An.lin : ∀ {n} {F G : Fn_ X n}, An F → An G → ∀ a b : ℝ, An fun x => a*F x+b*G x
  | 0, _, _, _, _, _, _ => trivial
  | 1, _, _, _, _, _, _ => trivial
  | _+2, _, _, h, k, a, b => ⟨fun x y l => by simp only [h.1 x y, k.1 x y]; ring, fun x => (h.2 x).lin (k.2 x) a b⟩
lemma An.int : ∀ {n} {F : X → Fn_ X n}, (∀ a, An (F a)) → An fun l => ∫ a, p a*F a l
  | 0, _, _ => trivial
  | 1, _, _ => trivial
  | _+2, _, h => ⟨fun x y l => by simp only [(h _).1 x y, mul_neg, integral_neg], fun x => An.int fun a => (h a).2 x⟩
lemma An.zero : ∀ {n}, An (0 : Fn_ X n)
  | 0 => trivial
  | 1 => trivial
  | n+2 => ⟨by simp, fun _ => An.zero (n := n+1)⟩
lemma An.cr {F : Fn_ X n} (h : An F) : An (cr0 p F) := by
  induction n with
  --> F : Fn_ X 0
  | zero => trivial
  | succ n ih =>
    --> ih : ∀ {F : Fn_ X n}, An F → An (cr0 p F);  F : Fn_ X (n + 1)
    refine ⟨fun a b l => ?_, fun a => ?_⟩
    --> a b : X;  l : Fin n → X  ⊢ cr0 p F (vecCons a (vecCons b l)) = -cr0 p F (vecCons b (vecCons a l))
    · cases n with
      --> ih : ∀ {F : Fn_ X 0}, An F → An (cr0 p F);  F : Fn_ X (0 + 1);  l : Fin 0 → X
      | zero => simp only [cr_s, cr_0, _root_.sl]; /-> ⊢ p a * F (vecCons b l) - p b * F (vecCons a l) = -(p b * F (vecCons a l) - p a * F (vecCons b l)) -/ ring
      --> ih : ∀ {F : Fn_ X (n + 1)}, An F → An (cr0 p F);  F : Fn_ X (n + 1 + 1);  l : Fin (n + 1) → X
      | succ n => simp only [cr_s]; simp only [cr_sum, _root_.sl, h.1 a b, mul_neg, sum_neg_distrib]; /-> ⊢ p a * F (vecCons b l) - (p b * F (vecCons a l) - -∑ x, (-1) ^ ↑x * (p (l x) * F (vecCons b (vecCons a fun j => l (x.succAbove j))))) = -(p b * F (vecCons a l) - (p a * F (vecCons b l) - ∑ i, (-1) ^ ↑i * (p (l i) * F (vecCons b (vecCons a fun j => l (i.succAbove j)))))) -/ ring
    --> a : X  ⊢ An (_root_.sl (cr0 p F) a)
    · convert! h.lin (ih (h.sl a)) (p a) (-1) using 1; ext l; rw [_root_.sl, cr_s]; /-> l : Fin (n + 1) → X  ⊢ p a * F l - cr0 p (_root_.sl F a) l = p a * F l + -1 * cr0 p (_root_.sl F a) l -/ ring
lemma adj0 {F : Fn_ X n} {G : Fn_ X (n+1)} (hp : Gd p) (hF : Gd F) (hG : Gd G) (A : An G) : ∫ x, cr0 p F x*G x = (n+1)*∫ x, F x*an0 p G x := by
  have T {n} {F : Fn_ X n} {G : Fn_ X (n+1)} (hF : Gd F) (hG : Gd G) : HI (fun a => ∫ l, p a*F l*sl G a l) (∫ x, F x*an0 p G x) := by
    have I := (hp.tp hF).I (hG.comp (fun z : X × _ => vecCons z.1 z.2) (by fun_prop) 1 fun z => by rw [one_mul, w_cons]; /-> z : X × (Fin n → X)  ⊢ Wt.w z.1 * Wt.w z.2 = Wt.w z -/ rfl)
    --> I : Integrable (fun x => p x.1 * F x.2 * G (vecCons x.1 x.2)) volume
    refine ⟨I.integral_prod_left, (integral_integral_swap I).trans ?_⟩
    --> ⊢ ∫ (y : Fin n → X) (x : X), p x * F y * sl G x y = ∫ (x : Fin n → X), F x * an0 p G x
    simp only [an0, ← integral_const_mul, mul_comm (p _) (F _), mul_assoc]; /-> ⊢ ∫ (y : Fin n → X) (x : X), F y * (p x * sl G x y) = ∫ (x : Fin n → X) (a : X), F x * (p a * G (vecCons a x)) -/ rfl
  induction n with
  --> F : Fn_ X 0;  G : Fn_ X (0 + 1)
  --> ⊢ ∫ (x : Fin (0 + 1) → X), cr0 p F x * G x = (↑0 + 1) * ∫ (x : Fin 0 → X), F x * an0 p G x
  | zero => rw [← (HI.of ((hF.cr hp).I hG)).i2.2]; /-> ⊢ ∫ (x : X), (fun a => ∫ (l : Fin 0 → X), cr0 p F (vecCons a l) * G (vecCons a l)) x = … -/ simpa [cr_0, sl] using (T hF hG).2
  | succ n ih =>
    --> ih : ∀ {F : Fn_ X n} {G : Fn_ X (n + 1)}, Gd F → Gd G → An G → ∫ (x : Fin (n + 1) → X), cr0 p F x * G x = (↑n + 1) * ∫ (x : Fin n → X), F x * an0 p G x
    --> F : Fn_ X (n + 1);  G : Fn_ X (n + 1 + 1)
    --> ⊢ ∫ (x : Fin (n + 1 + 1) → X), cr0 p F x * G x = (↑(n + 1) + 1) * ∫ (x : Fin (n + 1) → X), F x * an0 p G x
    rw [← (HI.of ((hF.cr hp).I hG)).i2.2]
    --> ⊢ ∫ (x : X), (fun a => ∫ (l : Fin (n + 1) → X), cr0 p F (vecCons a l) * G (vecCons a l)) x = …
    refine (((T hF hG).add ((HI.of (hF.I (hG.an hp))).i2.mul (n+1))).cg (fun a => ?_) (by push_cast; ring)).2
    --> a : X
    --> ⊢ … = (∫ (l : Fin (n + 1) → X), p a * F l * sl G a l) + (↑n + 1) * ∫ (l : Fin n → X), F (vecCons a l) * an0 p G (vecCons a l)
    simp only [cr_s, sub_mul]
    --> ⊢ ∫ (l : Fin (n + 1) → X), p a * F l * G (vecCons a l) - cr0 p (sl F a) l * G (vecCons a l) = …
    refine (integral_sub ((hF.mul _).I (hG.sl a)) (((hF.sl a).cr hp).I (hG.sl a))).trans ?_
    --> ⊢ (∫ (a_1 : Fin (n + 1) → X), p a * F a_1 * sl G a a_1) - ∫ (a_1 : Fin (n + 1) → X), cr0 p (sl F a) a_1 * sl G a a_1 = …
    rw [ih (hF.sl a) (hG.sl a) (A.sl a)]
    --> ⊢ … - (↑n + 1) * ∫ (x : Fin n → X), sl F a x * an0 p (sl G a) x = …
    simp only [an0, sl, A.1 a, mul_neg, integral_neg, sub_neg_eq_add]
lemma car0 {F : Fn_ X (n+1)} (hp : Gd p) (hq : Gd q) (hF : Gd F) (l) : an0 q (cr0 p F) l = (∫ x, q x*p x)*F l - cr0 p (an0 q F) l := by
  refine ((((HI.of (hq.I hp)).mul (F l)).sub (HI.sum univ fun (i : Fin (n+1)) _ => ((HI.of (hq.I (hF.s1 fun j => l (i.succAbove j)))).mul (p (l i))).mul ((-1)^i.1))).cg (fun a => ?_) ?_).2
  --> a : X
  --> ⊢ q a * cr0 p F (vecCons a l) = F l * (q a * p a) - ∑ i, (-1) ^ ↑i * (p (l i) * (q a * F (vecCons a fun j => l (i.succAbove j))))
  · rw [cr_s, cr_sum, mul_sub, mul_sum]; congr 1; ring; congr! 1; rw [sl]; /-> x✝ : Fin (n + 1);  a✝ : x✝ ∈ univ  ⊢ q a * ((-1) ^ ↑x✝ * (p (l x✝) * F (vecCons a fun j => l (x✝.succAbove j)))) = (-1) ^ ↑x✝ * (p (l x✝) * (q a * F (vecCons a fun j => l (x✝.succAbove j)))) -/ ring
  --> ⊢ … = (F l * ∫ (x : X), q x * p x) - ∑ i, (-1) ^ ↑i * (p (l i) * ∫ (x : X), q x * F (vecCons x fun j => l (i.succAbove j)))
  · rw [cr_sum, mul_comm]; /-> ⊢ (F l * ∫ (x : X), q x * p x) - ∑ i, (-1) ^ ↑i * (p (l i) * an0 q F fun j => l (i.succAbove j)) = … -/ rfl
variable (X) in
def FS (n) : Submodule ℝ (Fn_ X n) where
  carrier := {F | Gd F ∧ An F}
  add_mem' h k := ⟨h.1.add k.1, by simpa using! h.2.lin k.2 1 1⟩
  zero_mem' := ⟨(GS _).zero_mem, An.zero⟩
  smul_mem' c _ h := ⟨h.1.mul c, by simpa using! h.2.lin h.2 c 0⟩
def fg : FS X n →ₗ[ℝ] GS (Fin n → X) := Submodule.inclusion fun _ h => h.1
def fp : FS X n →ₗ[ℝ] FS X n →ₗ[ℝ] ℝ := ((n.factorial:ℝ)⁻¹ • ip).compl₁₂ fg fg
lemma fp_eq (F G : FS X n) : fp F G = (n.factorial:ℝ)⁻¹*ip (fg F) (fg G) := rfl
lemma fp_hi (F G : FS X n) : HI (fun x => F.1 x*G.1 x) (n.factorial*fp F G) := (ip_hi (fg F) (fg G)).cg (fun _ => rfl) (by rw [fp_eq]; /-> ⊢ ↑n.factorial * ((↑n.factorial)⁻¹ * (ip (fg F)) (fg G)) = (ip (fg F)) (fg G) -/ field_simp)
lemma fp_c (F G : FS X n) : fp F G = fp G F := by rw [fp_eq, ip_c]; /-> ⊢ (↑n.factorial)⁻¹ * (ip (fg G)) (fg F) = (fp G) F -/ rfl
lemma fp_nn (F : FS X n) : 0 ≤ fp F F := mul_nonneg (by positivity) (ip_nn _)
lemma fp_psd {m A} (h : psd m A) (f : ℕ → FS X n) : 0 ≤ ∑ i ∈ range m, ∑ j ∈ range m, A i j*fp (f i) (f j) := by
  simp only [fp_eq, mul_left_comm (A _ _), ← mul_sum]; /-> ⊢ 0 ≤ (↑n.factorial)⁻¹ * ∑ i ∈ range m, ∑ i_1 ∈ range m, A i i_1 * (ip (fg (f i))) (fg (f i_1)) -/ exact mul_nonneg (by positivity) (ip_psd h _)
def an (p : GS X) : FS X (n+1) →ₗ[ℝ] FS X n where
  toFun F := ⟨an0 p.1 F.1, F.2.1.an p.2, An.int F.2.2.sl⟩
  map_add' F G := by ext l; /-> l : Fin n → X  ⊢ ↑⟨an0 ↑p ↑(F + G), ⋯⟩ l = ↑(⟨an0 ↑p ↑F, ⋯⟩ + ⟨an0 ↑p ↑G, ⋯⟩) l -/ simpa [an0, mul_add] using integral_add ((gs p).I (F.2.1.s1 l)) ((gs p).I (G.2.1.s1 l))
  map_smul' c F := by ext l; /-> l : Fin n → X  ⊢ ↑⟨an0 ↑p ↑(c • F), ⋯⟩ l = ↑((RingHom.id ℝ) c • ⟨an0 ↑p ↑F, ⋯⟩) l -/ simp [an0, mul_left_comm _ c, integral_const_mul]
lemma an_ap (p : GS X) (F : FS X (n+1)) (l) : (an p F).1 l = ∫ a, p.1 a*F.1 (vecCons a l) := rfl
def cr (p : GS X) (F : FS X n) : FS X (n+1) := ⟨cr0 p.1 F.1, F.2.1.cr p.2, F.2.2.cr⟩
lemma adj (p : GS X) (F : FS X n) (G) : fp (cr p F) G = fp F (an p G) := by
  have : ip (fg (cr p F)) (fg G) = (n+1)*ip (fg F) (fg (an p G)) := adj0 p.2 F.2.1 G.2.1 G.2.2
  rw [fp_eq, fp_eq, this, Nat.factorial_succ]; push_cast; /-> ⊢ ((↑n + 1) * ↑n.factorial)⁻¹ * ((↑n + 1) * (ip (fg F)) (fg ((an p) G))) = (↑n.factorial)⁻¹ * (ip (fg F)) (fg ((an p) G)) -/ field_simp
lemma adj' (p : GS X) (F : FS X n) (G) : fp G (cr p F) = fp (an p G) F := by rw [fp_c, adj, fp_c]
lemma car (p q : GS X) (F : FS X (n+1)) : an q (cr p F) = ip q p • F - cr p (an q F) := Subtype.ext (funext (car0 p.2 q.2 F.2.1))
lemma an_an (p q : GS X) (F : FS X (n+2)) : an p (an q F) = -an q (an p F) := by
  ext l
  --> l : Fin n → X  ⊢ ↑((an p) ((an q) F)) l = ↑(-(an q) ((an p) F)) l
  have I := ((gs p).tp q.2).I (F.2.1.comp (fun z : X × X => vecCons z.2 (vecCons z.1 l)) (by fun_prop) (Wt.w l) fun z => by rw [w_cons, w_cons]; change _ = _*(Wt.w z.1*Wt.w z.2); /-> z : X × X  ⊢ Wt.w z.2 * (Wt.w z.1 * Wt.w l) = Wt.w l * (Wt.w z.1 * Wt.w z.2) -/ ring)
  --> I : Integrable (fun x => ↑p x.1 * ↑q x.2 * ↑F (vecCons x.2 (vecCons x.1 l))) volume
  simp only [Submodule.coe_neg, Pi.neg_apply, an_ap, ← integral_const_mul, ← mul_assoc, ← integral_neg]
  --> ⊢ ∫ (a : X) (a_1 : X), ↑p a * ↑q a_1 * ↑F (vecCons a_1 (vecCons a l)) = ∫ (a : X) (a_1 : X), -(↑q a * ↑p a_1 * ↑F (vecCons a_1 (vecCons a l)))
  refine (integral_integral_swap I).trans ?_
  --> ⊢ ∫ (y : X) (x : X), ↑p x * ↑q y * ↑F (vecCons y (vecCons x l)) = …
  congr 1; funext a; congr 1; funext b; rw [F.2.2.1 a b]; /-> a b : X  ⊢ ↑p b * ↑q a * -↑F (vecCons b (vecCons a l)) = -(↑q a * ↑p b * ↑F (vecCons b (vecCons a l))) -/ ring
attribute [irreducible] an cr fp
end

abbrev Sp := Fin 2
instance : MeasureSpace Sp := ⟨.count⟩
instance : IsFiniteMeasure (volume : Measure Sp) := inferInstanceAs (IsFiniteMeasure .count)
instance : Wt Sp := ⟨fun _ => 1, by simp, integrable_const _⟩
instance : Wt Space := ⟨ga 0.0005 0, ga_pos _ _, (law_gg (by norm_num) _ _).I⟩
abbrev YY := Space × Sp
abbrev V := GS Space
lemma Y_int {f : YY → ℝ} (h : ∀ s, Integrable fun x => f (x,s)) (m : Measurable f) : ∫ y, f y = ∑ s, ∫ x, f (x,s) :=
  (integral_prod_symm f ((integrable_prod_iff' m.aestronglyMeasurable).2 ⟨.of_forall h, .of_finite⟩)).trans (integral_count _)
lemma Gd.fst {f : YY → ℝ} (h : Gd f) (s) : Gd fun x => f (x,s) := h.comp _ (by fun_prop) 1 fun _ => mul_comm _ _
def so (p : V) (s : Sp) : GS YY := ⟨fun y => p.1 y.1*(if y.2 = s then 1 else 0), (gs p).tp (g := fun t : Sp => if t = s then 1 else 0) ⟨.of_discrete, 1, fun t => by dsimp only; /-> ⊢ ‖if t = s then 1 else 0‖ ≤ 1 * Wt.w t -/ split_ifs <;> simp [Wt.w]⟩⟩
lemma so_int (p s) {f : YY → ℝ} (h : Gd f) : ∫ y, (so p s).1 y*f y = ∫ x, p.1 x*f (x,s) := by
  rw [Y_int (f := fun y => (so p s).1 y*f y) (fun t => ((gs (so p s)).fst t).I (h.fst t)) ((gs _).1.mul h.1)]
  --> ⊢ ∑ s_1, ∫ (x : Space), ↑(so p s) (x, s_1) * f (x, s_1) = ∫ (x : Space), ↑p x * f (x, s)
  fin_cases s <;> simp [so]
lemma so_ip (p q s t) : ip (so p s) (so q t) = if s = t then ip p q else 0 := by
  refine (so_int p s (gs _)).trans ?_
  --> ⊢ ∫ (x : Space), ↑p x * ↑(so q t) (x, s) = if s = t then (ip p) q else 0
  split_ifs with h <;> simp [so, h, ip]
section
variable (Ψ : FS YY 6)
def a1 (p : V) (s : Sp) : FS YY 5 := an (so p s) Ψ
def a2 (p q : V) (s t : Sp) : FS YY 4 := an (so q t) (a1 Ψ p s)
lemma a2_c (p q s t) : a2 Ψ p q s t = -a2 Ψ q p t s := an_an ..
def g1 (p q : V) := ∑ s, fp (a1 Ψ p s) (a1 Ψ q s)
def g2 (p q r s : V) := ∑ a, ∑ b, fp (a2 Ψ p q a b) (a2 Ψ r s a b)
lemma g1_c (p q) : g1 Ψ p q = g1 Ψ q p := sum_congr rfl fun _ _ => fp_c ..
lemma g2_c (p q r s) : g2 Ψ p q r s = g2 Ψ q p s r := by
  unfold g2; rw [sum_comm]; /-> ⊢ ∑ y, ∑ x, (fp (a2 Ψ p q x y)) (a2 Ψ r s x y) = ∑ a, ∑ b, (fp (a2 Ψ q p a b)) (a2 Ψ s r a b) -/ simp [a2_c Ψ p q, a2_c Ψ r s]
def ph (p q : V) (s t : Sp) : FS YY 6 := cr (so p s) (a1 Ψ q t)
lemma ph_ph (p q r s a b c d) : fp (ph Ψ p q a b) (ph Ψ r s c d) = ip (so p a) (so r c)*fp (a1 Ψ q b) (a1 Ψ s d) - fp (a2 Ψ q r b c) (a2 Ψ s p d a) := by
  unfold ph; rw [adj, car, map_sub, adj', map_smul]; /-> ⊢ (ip (so p a)) (so r c) • (fp (a1 Ψ q b)) (a1 Ψ s d) - (fp ((an (so r c)) (a1 Ψ q b))) ((an (so p a)) (a1 Ψ s d)) = … -/ rfl
def PK {ι} (K : ι → ι → ℝ) := ∀ n A (f : ℕ → ι), psd n A → 0 ≤ ∑ i ∈ range n, ∑ j ∈ range n, A i j*K (f i) (f j)
lemma PK.of {ι n} (u : ι → FS YY n) : PK fun i j => fp (u i) (u j) := fun _ _ _ h => fp_psd h _
lemma PK.add {ι} {K L : ι → ι → ℝ} (a : PK K) (b : PK L) : PK fun i j => K i j+L i j := fun n A f h => by
  --> ⊢ 0 ≤ ∑ i ∈ range n, ∑ j ∈ range n, A i j * (fun i j => K i j + L i j) (f i) (f j)
  simpa only [mul_add, sum_add_distrib] using add_nonneg (a n A f h) (b n A f h)
lemma PK.cg {ι} {K L : ι → ι → ℝ} (a : PK K) (e : ∀ i j, L i j = K i j) : PK L := funext₂ e ▸ a
lemma cG1 : PK fun i j : V × V => 3*ip i.1 j.1*g1 Ψ i.2 j.2-2*g2 Ψ i.2 j.1 j.2 i.1-g2 Ψ i.2 j.1 i.1 j.2 := by
  have a := (PK.of fun i : V × V => ph Ψ i.1 i.2 0 1).add (.of fun i => ph Ψ i.1 i.2 1 0)
  --> a : PK fun i j => (fp (ph Ψ i.1 i.2 0 1)) (ph Ψ j.1 j.2 0 1) + (fp (ph Ψ i.1 i.2 1 0)) (ph Ψ j.1 j.2 1 0)
  refine ((a.add a).add (.of fun i => ph Ψ i.1 i.2 0 0-ph Ψ i.1 i.2 1 1)).cg fun i j => ?_
  --> i j : ↥V × ↥V
  --> ⊢ … = (fp (ph Ψ i.1 i.2 0 1)) (ph Ψ j.1 j.2 0 1) + (fp (ph Ψ i.1 i.2 1 0)) (ph Ψ j.1 j.2 1 0) + ((fp (ph Ψ i.1 i.2 0 1)) (ph Ψ j.1 j.2 0 1) + (fp (ph Ψ i.1 i.2 1 0)) (ph Ψ j.1 j.2 1 0)) + (fp (ph Ψ i.1 i.2 0 0 - ph Ψ i.1 i.2 1 1)) (ph Ψ j.1 j.2 0 0 - ph Ψ j.1 j.2 1 1)
  simp [ph_ph, so_ip, g1, g2, a2_c Ψ i.1 j.2]; ring
def KG : Option (V × V) → Option (V × V) → ℝ
  | some i, some j => ip i.1 j.1*g1 Ψ i.2 j.2+g2 Ψ i.2 j.1 i.1 j.2
  | some i, none => g1 Ψ i.1 i.2
  | none, some i => g1 Ψ i.1 i.2
  | none, none => fp Ψ Ψ
lemma cG0 : PK (KG Ψ) := by
  refine (PK.of fun o : Option (V × V) => o.elim Ψ fun i => ph Ψ i.1 i.2 0 0+ph Ψ i.1 i.2 1 1).cg ?_
  --> ⊢ ∀ (i j : Option (↥V × ↥V)), KG Ψ i j = (fp (i.elim Ψ fun i => ph Ψ i.1 i.2 0 0 + ph Ψ i.1 i.2 1 1)) (j.elim Ψ fun i => ph Ψ i.1 i.2 0 0 + ph Ψ i.1 i.2 1 1)
  rintro (_|i) (_|j)
  --> ⊢ KG Ψ none none = (fp (none.elim Ψ …)) (none.elim Ψ …)
  · rfl
  --> j : ↥V × ↥V  ⊢ KG Ψ none (some j) = (fp (none.elim Ψ …)) ((some j).elim Ψ …)
  · simp [KG, ph, adj', g1, a1]
  --> i : ↥V × ↥V  ⊢ KG Ψ (some i) none = (fp ((some i).elim Ψ …)) (none.elim Ψ …)
  · rw [KG, g1_c]; /-> ⊢ g1 Ψ i.2 i.1 = … -/ simp [ph, adj, g1, a1]
  --> i j : ↥V × ↥V  ⊢ KG Ψ (some i) (some j) = (fp ((some i).elim Ψ …)) ((some j).elim Ψ …)
  · simp [KG, ph_ph, so_ip, g1, g2, a2_c Ψ i.1 j.2]; ring
lemma cQ : PK fun i j : V × V => g2 Ψ j.1 j.2 i.1 i.2+(4*ip i.1 j.1*ip i.2 j.2-2*ip i.1 j.2*ip i.2 j.1)*fp Ψ Ψ
    -2*ip i.1 j.1*g1 Ψ i.2 j.2-2*ip i.2 j.2*g1 Ψ i.1 j.1+ip i.1 j.2*g1 Ψ i.2 j.1+ip i.2 j.1*g1 Ψ i.1 j.2 := by
  have a (s t) := PK.of fun i : V × V => cr (so i.2 t) (cr (so i.1 s) Ψ)
  --> a : ∀ (s t : Sp), PK fun i j => (fp (cr (so i.2 t) (cr (so i.1 s) Ψ))) (cr (so j.2 t) (cr (so j.1 s) Ψ))
  refine (((a 0 0).add (a 0 1)).add ((a 1 0).add (a 1 1))).cg fun i j => ?_
  --> i j : ↥V × ↥V
  --> ⊢ … = (fp (cr (so i.2 0) (cr (so i.1 0) Ψ))) (cr (so j.2 0) (cr (so j.1 0) Ψ)) + (fp (cr (so i.2 1) (cr (so i.1 0) Ψ))) (cr (so j.2 1) (cr (so j.1 0) Ψ)) + ((fp (cr (so i.2 0) (cr (so i.1 1) Ψ))) (cr (so j.2 0) (cr (so j.1 1) Ψ)) + (fp (cr (so i.2 1) (cr (so i.1 1) Ψ))) (cr (so j.2 1) (cr (so j.1 1) Ψ)))
  simp only [adj, car, map_sub, map_smul]
  simp only [g1_c Ψ i.1, g1_c Ψ i.2]; rw [g2_c]
  simp [adj', so_ip, g1, g2, a2, a1]; ring
def tl (m : ℕ) (c : ℕ → ℝ) (p q : ℕ → V) (s t : Sp) : FS YY 4 := ∑ a ∈ range m, c a • a2 Ψ (p a) (q a) s t
lemma tail1 (k) (p q : ℕ → V) (h0 : 0 < tau k) (h1 : psd (tm k+tm k) (tX k)) (h2 : psd (tm k) (tB k))
    (h3 : ∑ a ∈ range (tm k), ∑ b ∈ range (tm k), tB k a b*ip (q a) (q b) ≤ tau k) (s t) :
    fp (tl Ψ (tm k) (tc k) p q s t) (tl Ψ (tm k) (tc k) p q s t) ≤ tau k*∑ a ∈ range (tm k), ∑ b ∈ range (tm k), tA k a b*fp (a1 Ψ (p a) s) (a1 Ψ (p b) s) := by
  generalize hz : tl Ψ (tm k) (tc k) p q s t = z
  --> z : ↥(FS YY 4);  hz : tl Ψ (tm k) (tc k) p q s t = z
  --> ⊢ (fp z) z ≤ tau k * ∑ a ∈ range (tm k), ∑ b ∈ range (tm k), tA k a b * (fp (a1 Ψ (p a) s)) (a1 Ψ (p b) s)
  have e : ∑ a ∈ range (tm k), tc k a*fp (a1 Ψ (p a) s) (cr (so (q a) t) z) = fp z z := by
    conv_rhs => enter [1]; rw [← hz]
    --> ⊢ ∑ a ∈ range (tm k), tc k a * (fp (a1 Ψ (p a) s)) (cr (so (q a) t) z) = (fp (tl Ψ (tm k) (tc k) p q s t)) z
    simp [tl, adj', a2]
  have A := fp_psd h1 fun a => if a < tm k then a1 Ψ (p a) s else (-(tau k)⁻¹) • cr (so (q (a-tm k)) t) z
  --> A : 0 ≤ ∑ i ∈ range (tm k + tm k), ∑ j ∈ range (tm k + tm k), tX k i j * (fp (if i < tm k then a1 Ψ (p i) s else -(tau k)⁻¹ • cr (so (q (i - tm k)) t) z)) (if j < tm k then a1 Ψ (p j) s else -(tau k)⁻¹ • cr (so (q (j - tm k)) t) z)
  have B := fp_psd h2 fun a => an (so (q a) t) z
  --> B : 0 ≤ ∑ i ∈ range (tm k), ∑ j ∈ range (tm k), tB k i j * (fp ((an (so (q i) t)) z)) ((an (so (q j) t)) z)
  have f (a b) : fp (cr (so (q a) t) z) (cr (so (q b) t) z) = fp z z*ip (q a) (q b)-fp (an (so (q a) t) z) (an (so (q b) t) z) := by
    rw [adj, car, map_sub, adj', fp_c (an _ _)]; /-> ⊢ (fp z) ((ip (so (q a) t)) (so (q b) t) • z) - … = (fp z) z * (ip (q a)) (q b) - (fp ((an (so (q a) t)) z)) ((an (so (q b) t)) z) -/ simp [so_ip, mul_comm]
  generalize hr : -(tau k)⁻¹ = r at A
  --> r : ℝ;  hr : -(tau k)⁻¹ = r
  --> A : 0 ≤ ∑ i ∈ range (tm k + tm k), ∑ j ∈ range (tm k + tm k), tX k i j * (fp (if i < tm k then a1 Ψ (p i) s else r • cr (so (q (i - tm k)) t) z)) (if j < tm k then a1 Ψ (p j) s else r • cr (so (q (j - tm k)) t) z)
  replace A : 0 ≤ ∑ a ∈ range (tm k), ∑ b ∈ range (tm k), tA k a b*fp (a1 Ψ (p a) s) (a1 Ψ (p b) s)+2*r*∑ a ∈ range (tm k), tc k a*fp (a1 Ψ (p a) s) (cr (so (q a) t) z)+
      (r^2*fp z z*∑ a ∈ range (tm k), ∑ b ∈ range (tm k), tB k a b*ip (q a) (q b)-r^2*∑ a ∈ range (tm k), ∑ b ∈ range (tm k), tB k a b*fp (an (so (q a) t) z) (an (so (q b) t) z)) := by
    refine A.trans_eq ?_
    --> ⊢ ∑ i ∈ range (tm k + tm k), ∑ j ∈ range (tm k + tm k), tX k i j * (fp (if i < tm k then a1 Ψ (p i) s else r • cr (so (q (i - tm k)) t) z)) (if j < tm k then a1 Ψ (p j) s else r • cr (so (q (j - tm k)) t) z) = …
    simp only [mul_sum, ← sum_sub_distrib]; rw [← sum_add_distrib, sum_range_add]
    refine congrArg₂ _ (sum_congr rfl fun a h => ?_) (sum_congr rfl fun a h => ?_) <;> rw [sum_range_add] <;> rw [mem_range] at h
    --> a : ℕ;  h : a < tm k
    --> ⊢ ∑ x ∈ range (tm k), tX k a x * (fp (if a < tm k then a1 Ψ (p a) s else r • cr (so (q (a - tm k)) t) z)) (if x < tm k then a1 Ψ (p x) s else r • cr (so (q (x - tm k)) t) z) + ∑ x ∈ range (tm k), tX k a (tm k + x) * (fp (if a < tm k then a1 Ψ (p a) s else r • cr (so (q (a - tm k)) t) z)) (if tm k + x < tm k then a1 Ψ (p (tm k + x)) s else r • cr (so (q (tm k + x - tm k)) t) z) = … + 2 * r * (tc k a * …)
    · refine congrArg₂ _ (sum_congr rfl fun b l => by simp [tX, h, mem_range.1 l]) ?_
      --> ⊢ ∑ x ∈ range (tm k), tX k a (tm k + x) * (fp (if a < tm k then a1 Ψ (p a) s else r • cr (so (q (a - tm k)) t) z)) (if tm k + x < tm k then a1 Ψ (p (tm k + x)) s else r • cr (so (q (tm k + x - tm k)) t) z) = 2 * r * (tc k a * (fp (a1 Ψ (p a) s)) (cr (so (q a) t) z))
      simp [tX, h]; /-> ⊢ 2 * tc k a * (r * …) = 2 * r * (tc k a * (fp (a1 Ψ (p a) s)) (cr (so (q a) t) z)) -/ ring
    --> a : ℕ;  h : a < tm k  ⊢ (long)
    · rw [sum_eq_zero fun b l => by simp [tX, mem_range.1 l], zero_add]
      --> ⊢ ∑ x ∈ range (tm k), tX k (tm k + a) (tm k + x) * (fp (if tm k + a < tm k then a1 Ψ (p (tm k + a)) s else r • cr (so (q (tm k + a - tm k)) t) z)) (if tm k + x < tm k then a1 Ψ (p (tm k + x)) s else r • cr (so (q (tm k + x - tm k)) t) z) = ∑ x ∈ range (tm k), (r ^ 2 * (fp z) z * (tB k a x * (ip (q a)) (q x)) - r ^ 2 * (tB k a x * (fp ((an (so (q a) t)) z)) ((an (so (q x) t)) z)))
      exact sum_congr rfl fun b _ => by simp [tX, f]; /-> b : ℕ;  x✝ : b ∈ range (tm k)  ⊢ tB k a b * (r * (r * ((fp z) z * (ip (q a)) (q b) - (fp ((an (so (q a) t)) z)) ((an (so (q b) t)) z)))) = r ^ 2 * (fp z) z * (tB k a b * (ip (q a)) (q b)) - r ^ 2 * (tB k a b * (fp ((an (so (q a) t)) z)) ((an (so (q b) t)) z)) -/ ring
  rw [e] at A
  --> A : 0 ≤ … + 2 * r * (fp z) z + …
  have := mul_le_mul_of_nonneg_left h3 (fp_nn z)
  --> this : (fp z) z * ∑ a ∈ range (tm k), ∑ b ∈ range (tm k), tB k a b * (ip (q a)) (q b) ≤ (fp z) z * tau k
  subst hr; field_simp at A; /-> A : 0 * tau k ^ 2 ≤ tau k * ((∑ x ∈ range (tm k), ∑ x_1 ∈ range (tm k), tA k x x_1 * (fp (a1 Ψ (p x) s)) (a1 Ψ (p x_1) s)) * tau k + -(2 * (fp z) z)) + ((fp z) z * ∑ x ∈ range (tm k), ∑ x_1 ∈ range (tm k), tB k x x_1 * (ip (q x)) (q x_1) - ∑ x ∈ range (tm k), ∑ x_1 ∈ range (tm k), tB k x x_1 * (fp ((an (so (q x) t)) z)) ((an (so (q x_1) t)) z)) -/ nlinarith
lemma tail2 (k) (p q : ℕ → V) (h0 : 0 < tau k) (h1 : psd (tm k+tm k) (tX k)) (h2 : psd (tm k) (tB k))
    (h3 : ∑ a ∈ range (tm k), ∑ b ∈ range (tm k), tB k a b*ip (q a) (q b) ≤ tau k) :
    (∑ s, ∑ t, fp (tl Ψ (tm k) (tc k) p q s t-tl Ψ (tm k) (tc k) p q t s) (tl Ψ (tm k) (tc k) p q s t-tl Ψ (tm k) (tc k) p q t s))/tau k ≤ 4*∑ a ∈ range (tm k), ∑ b ∈ range (tm k), tA k a b*g1 Ψ (p a) (p b) := by
  have a := tail1 Ψ k p q h0 h1 h2 h3 0 1
  --> a : (fp (tl Ψ (tm k) (tc k) p q 0 1)) (tl Ψ (tm k) (tc k) p q 0 1) ≤ tau k * ∑ a ∈ range (tm k), ∑ b ∈ range (tm k), tA k a b * (fp (a1 Ψ (p a) 0)) (a1 Ψ (p b) 0)
  have b := tail1 Ψ k p q h0 h1 h2 h3 1 0
  --> b : (fp (tl Ψ (tm k) (tc k) p q 1 0)) (tl Ψ (tm k) (tc k) p q 1 0) ≤ tau k * ∑ a ∈ range (tm k), ∑ b ∈ range (tm k), tA k a b * (fp (a1 Ψ (p a) 1)) (a1 Ψ (p b) 1)
  have c := fp_nn (tl Ψ (tm k) (tc k) p q 0 1+tl Ψ (tm k) (tc k) p q 1 0)
  --> c : 0 ≤ (fp (tl Ψ (tm k) (tc k) p q 0 1 + tl Ψ (tm k) (tc k) p q 1 0)) (tl Ψ (tm k) (tc k) p q 0 1 + tl Ψ (tm k) (tc k) p q 1 0)
  rw [div_le_iff₀ h0]
  --> ⊢ ∑ s, … ≤ (4 * …) * tau k
  simp [g1, mul_add, sum_add_distrib] at c ⊢; /-> c : 0 ≤ (fp (tl Ψ (tm k) (tc k) p q 0 1)) (tl Ψ (tm k) (tc k) p q 0 1) + (fp (tl Ψ (tm k) (tc k) p q 0 1)) (tl Ψ (tm k) (tc k) p q 1 0) + ((fp (tl Ψ (tm k) (tc k) p q 1 0)) (tl Ψ (tm k) (tc k) p q 0 1) + (fp (tl Ψ (tm k) (tc k) p q 1 0)) (tl Ψ (tm k) (tc k) p q 1 0))  ⊢ (long) -/ linarith
end

def clp (x : ℝ) := max (-1000) (min 1000 x)
def In (l h x : ℝ) := l ≤ clp x ∧ clp x ≤ h
lemma cover {p : ℕ → ℝ} {n} {x : ℝ} (a : p 0 ≤ x) (b : x ≤ p n) (c : p 0 < p n) : ∃ i < n, p i ≤ x ∧ x ≤ p (i+1) := by
  obtain _ | n := n
  --> b : x ≤ p 0;  c : p 0 < p 0  ⊢ ∃ i < 0, p i ≤ x ∧ x ≤ p (i + 1)
  · simp at c
  --> b : x ≤ p (n + 1);  c : p 0 < p (n + 1)  ⊢ ∃ i < n + 1, p i ≤ x ∧ x ≤ p (i + 1)
  clear c; induction n with
  --> b : x ≤ p (0 + 1)  ⊢ ∃ i < 0 + 1, p i ≤ x ∧ x ≤ p (i + 1)
  | zero => exact ⟨0, by simp, a, b⟩
  | succ n ih =>
    --> ih : x ≤ p (n + 1) → ∃ i < n + 1, p i ≤ x ∧ x ≤ p (i + 1);  b : x ≤ p (n + 1 + 1)
    --> ⊢ ∃ i < n + 1 + 1, p i ≤ x ∧ x ≤ p (i + 1)
    rcases le_total x (p (n+1)) with h | h
    --> h : x ≤ p (n + 1)
    · obtain ⟨i, k, l⟩ := ih h; /-> i : ℕ;  k : i < n + 1;  l : p i ≤ x ∧ x ≤ p (i + 1) -/ exact ⟨i, by omega, l⟩
    --> h : p (n + 1) ≤ x
    · exact ⟨n+1, by omega, h, b⟩
lemma In.l {l h x} (m : In l h x) : l ≤ -1000 ∨ l ≤ x := by unfold In clp at m; /-> m : l ≤ max (-1000) (min 1000 x) ∧ max (-1000) (min 1000 x) ≤ h -/ grind
lemma In.h {l h x} (m : In l h x) : 1000 ≤ h ∨ x ≤ h := by unfold In clp at m; grind
lemma gl_nn (a c l h) : 0 ≤ gl a c l h := by unfold gl; /-> ⊢ 0 ≤ if a ≤ 0 then 1 else if l ≤ -1000 ∨ 1000 ≤ h then 0 else rexp (-(a * Numerics.sq (max (c - l) (h - c)))) -/ positivity
lemma gl_le {l h x} (m : In l h x) (a c) : gl a c l h ≤ rexp (-(a*(x-c)^2)) := by
  unfold gl; split_ifs with p q
  --> p : a ≤ 0  ⊢ 1 ≤ rexp (-(a * (x - c) ^ 2))
  · rw [one_le_exp_iff]; /-> ⊢ 0 ≤ -(a * (x - c) ^ 2) -/ nlinarith [sq_nonneg (x-c)]
  --> p : ¬a ≤ 0;  q : l ≤ -1000 ∨ 1000 ≤ h  ⊢ 0 ≤ rexp (-(a * (x - c) ^ 2))
  · positivity
  --> p : ¬a ≤ 0;  q : ¬(l ≤ -1000 ∨ 1000 ≤ h)
  --> ⊢ rexp (-(a * Numerics.sq (max (c - l) (h - c)))) ≤ rexp (-(a * (x - c) ^ 2))
  have := m.l; have := m.h
  --> this✝ : l ≤ -1000 ∨ l ≤ x;  this : 1000 ≤ h ∨ x ≤ h
  have : (x-c)^2 ≤ max (c-l) (h-c)^2 := sq_le_sq' (by grind) (by grind)
  rw [exp_le_exp, sq_]; /-> ⊢ -(a * max (c - l) (h - c) ^ 2) ≤ -(a * (x - c) ^ 2) -/ nlinarith
lemma gu_le {l h x a c} (m : In l h x) (p : 0 ≤ a) (q : |c| ≤ 1000) : rexp (-(a*(x-c)^2)) ≤ gu a c l h := by
  have := m.l; have := m.h
  --> this✝ : l ≤ -1000 ∨ l ≤ x;  this : 1000 ≤ h ∨ x ≤ h
  rw [gu, exp_le_exp, sq_, ← sq_abs (x-c), neg_le_neg_iff]
  --> ⊢ a * max 0 (max (l - c) (c - h)) ^ 2 ≤ a * |x - c| ^ 2
  exact mul_le_mul_of_nonneg_left (pow_le_pow_left₀ (le_max_left ..) (by grind) 2) p
lemma In.iv {l h r} (m : In l h r) (p : 0 < r) : 0 ≤ iv h ∧ iv h ≤ 1/r := by
  unfold Numerics.iv; split_ifs with q
  --> q : 1000 ≤ h  ⊢ 0 ≤ 0 ∧ 0 ≤ 1 / r
  · simp [p.le]
  --> q : ¬1000 ≤ h  ⊢ 0 ≤ 1 / h ∧ 1 / h ≤ 1 / r
  have := m.h.resolve_left q
  --> this : r ≤ h
  exact ⟨one_div_nonneg.2 (by linarith), by gcongr⟩
lemma rcov {c r} (p : 0 ≤ r) (a : rp c 0 ≤ 0) (b : 1000 ≤ rp c (rn c)) : ∃ i < rn c, In (rp c i) (rp c (i+1)) r :=
  cover (p := rp c) (by unfold clp; grind) (by unfold clp; grind) (by linarith)
def gsum (n : ℕ) (c e : ℕ → ℝ) (x y : Space) := ∑ m ∈ range n, c m*ga (e m) y x
lemma ga_c (a x y) : ga a x y = ga a y x := by rw [ga, norm_sub_rev]; rfl
lemma gsum_c (n c e x y) : gsum n c e x y = gsum n c e y x := by simp only [gsum, ga_c _ x]
abbrev rho := gsum nR rco re
abbrev WW := gsum nW wco we
lemma nuc_le (F : Facts) (x y : Space) {ε : ℝ} (p : 0 < ε) : 1/√(‖x-y‖^2+ε) ≤ gsum nN nco Numerics.ne x y+hardy/(‖x-y‖^2+ε) := by
  obtain ⟨⟨-, -, -, h0, h1, -, -, -, N, -⟩, -, ⟨a, b, c⟩, -⟩ := F
  --> h0 : 0 < hardy;  h1 : hardy < 1;  N : ∀ m < nN, 0 ≤ ne m ∧ 0 ≤ nco m;  a : rp 0 0 ≤ 0
  --> b : 1000 ≤ rp 0 (rn 0);  c : ∀ i < rn 0, nuok (rp 0 i) (rp 0 (i + 1)) = 0
  have e := sq_sqrt (show 0 ≤ ‖x-y‖^2+ε by positivity)
  --> e : √(‖x - y‖ ^ 2 + ε) ^ 2 = ‖x - y‖ ^ 2 + ε
  have r0 : 0 < √(‖x-y‖^2+ε) := by positivity
  generalize √(‖x-y‖^2+ε) = r at *
  --> r : ℝ;  e : r ^ 2 = ‖x - y‖ ^ 2 + ε;  r0 : 0 < r
  --> ⊢ 1 / r ≤ gsum nN nco ne x y + hardy / (‖x - y‖ ^ 2 + ε)
  obtain ⟨i, hi, m⟩ := rcov r0.le a b
  --> i : ℕ;  hi : i < rn 0;  m : In (rp 0 i) (rp 0 (i + 1)) r
  have c := c i hi; rw [nuok, ite_eq_left_iff] at c; rw [← e]
  --> c : ¬(rp 0 (i + 1) ≤ hardy ∨ 0 < rp 0 i ∧ 1 / rp 0 i ≤ ∑ m ∈ range nN, nco m * gl (ne m) 0 (rp 0 i) (rp 0 (i + 1)) + hardy * Numerics.sq (iv (rp 0 (i + 1)))) → 1 = 0
  --> ⊢ 1 / r ≤ gsum nN nco ne x y + hardy / r ^ 2
  obtain c | ⟨l, c⟩ := not_not.1 fun z => one_ne_zero (c z)
  --> c : rp 0 (i + 1) ≤ hardy
  · have := m.h.resolve_left (by linarith)
    --> this : r ≤ rp 0 (i + 1)
    refine le_add_of_nonneg_of_le (sum_nonneg fun m k => mul_nonneg (N m (mem_range.1 k)).2 (ga_pos ..).le) ?_
    --> ⊢ 1 / r ≤ hardy / r ^ 2
    field_simp; /-> ⊢ r ≤ hardy -/ linarith
  --> l : 0 < rp 0 i
  --> c : 1 / rp 0 i ≤ ∑ m ∈ range nN, nco m * gl (ne m) 0 (rp 0 i) (rp 0 (i + 1)) + hardy * Numerics.sq (iv (rp 0 (i + 1)))
  refine (one_div_le_one_div_of_le l (m.l.resolve_left (by linarith))).trans (c.trans (add_le_add (sum_le_sum fun j k => ?_) ?_))
  --> j : ℕ;  k : j ∈ range nN  ⊢ nco j * gl (ne j) 0 (rp 0 i) (rp 0 (i + 1)) ≤ nco j * ga (ne j) y x
  · have n := N j (mem_range.1 k)
    --> n : 0 ≤ ne j ∧ 0 ≤ nco j
    refine mul_le_mul_of_nonneg_left ((gl_le m _ _).trans ?_) n.2
    --> ⊢ rexp (-(ne j * (r - 0) ^ 2)) ≤ ga (ne j) y x
    rw [ga, exp_le_exp, sub_zero, e]; /-> ⊢ -(ne j * (‖x - y‖ ^ 2 + ε)) ≤ -(ne j * ‖x - y‖ ^ 2) -/ nlinarith [n.1]
  --> ⊢ hardy * Numerics.sq (iv (rp 0 (i + 1))) ≤ hardy / r ^ 2
  · have ⟨a, b⟩ := m.iv r0
    --> a : 0 ≤ iv (rp 0 (i + 1));  b : iv (rp 0 (i + 1)) ≤ 1 / r
    rw [sq_, div_eq_mul_one_div, ← one_div_pow]; /-> ⊢ hardy * iv (rp 0 (i + 1)) ^ 2 ≤ hardy * (1 / r) ^ 2 -/ gcongr
lemma rho_le (F : Facts) (x y : Space) : 0 < rho x y ∧ (x ≠ y → 1/rho x y+WW x y-eta ≤ 1/‖x-y‖) := by
  obtain ⟨⟨-, -, -, -, -, -, -, -, -, W, -, R⟩, -, -, ⟨a, b, c⟩, -⟩ := F
  --> W : ∀ m < nW, 0 < we m ∧ 0 ≤ wco m;  R : ∀ m < nR, 0 ≤ re m;  a : rp 1 0 ≤ 0;  b : 1000 ≤ rp 1 (rn 1)
  --> c : ∀ i < rn 1, rhok (rp 1 i) (rp 1 (i + 1)) = 0
  obtain ⟨i, hi, m⟩ := rcov (norm_nonneg (x-y)) a b
  --> i : ℕ;  hi : i < rn 1;  m : In (rp 1 i) (rp 1 (i + 1)) ‖x - y‖
  have c := c i hi; simp only [rhok, ite_eq_left_iff] at c
  --> c : ¬(0 < ∑ m ∈ range nR, rco m * gb (rco m) (re m) 0 (rp 1 i) (rp 1 (i + 1)) ∧ 1 ≤ (∑ m ∈ range nR, rco m * gb (rco m) (re m) 0 (rp 1 i) (rp 1 (i + 1))) * (iv (rp 1 (i + 1)) + eta - ∑ m ∈ range nW, wco m * gu (we m) 0 (rp 1 i) (rp 1 (i + 1)))) → 1 = 0
  obtain ⟨l, c⟩ := not_not.1 fun z => one_ne_zero (c z)
  --> l : 0 < ∑ m ∈ range nR, rco m * gb (rco m) (re m) 0 (rp 1 i) (rp 1 (i + 1))
  --> c : 1 ≤ (∑ m ∈ range nR, rco m * gb (rco m) (re m) 0 (rp 1 i) (rp 1 (i + 1))) * (iv (rp 1 (i + 1)) + eta - ∑ m ∈ range nW, wco m * gu (we m) 0 (rp 1 i) (rp 1 (i + 1)))
  generalize rp 1 i = lo at *; generalize rp 1 (i+1) = h at *
  --> lo h : ℝ;  m : In lo h ‖x - y‖
  --> c✝ : ¬(0 < ∑ m ∈ range nR, rco m * gb (rco m) (re m) 0 lo h ∧ 1 ≤ (∑ m ∈ range nR, rco m * gb (rco m) (re m) 0 lo h) * (iv h + eta - ∑ m ∈ range nW, wco m * gu (we m) 0 lo h)) → 1 = 0
  --> l : 0 < ∑ m ∈ range nR, rco m * gb (rco m) (re m) 0 lo h
  --> c : 1 ≤ (∑ m ∈ range nR, rco m * gb (rco m) (re m) 0 lo h) * (iv h + eta - ∑ m ∈ range nW, wco m * gu (we m) 0 lo h)
  have U {a} (p : 0 ≤ a) : ga a y x ≤ gu a 0 lo h := by simpa [ga] using gu_le m p (c := 0) (by simp)
  have r : ∑ m ∈ range nR, rco m*gb (rco m) (re m) 0 lo h ≤ rho x y := sum_le_sum fun j k => by
    --> j : ℕ;  k : j ∈ range nR  ⊢ rco j * gb (rco j) (re j) 0 lo h ≤ rco j * ga (re j) y x
    unfold gb; split_ifs with z
    --> z : 0 ≤ rco j  ⊢ rco j * gl (re j) 0 lo h ≤ rco j * ga (re j) y x
    · gcongr; /-> ⊢ gl (re j) 0 lo h ≤ ga (re j) y x -/ simpa [ga] using gl_le m (re j) 0
    --> z : ¬0 ≤ rco j  ⊢ rco j * gu (re j) 0 lo h ≤ rco j * ga (re j) y x
    · exact mul_le_mul_of_nonpos_left (U (R j (mem_range.1 k))) (by linarith)
  have w : WW x y ≤ _ := sum_le_sum fun j k => mul_le_mul_of_nonneg_left (U (W j (mem_range.1 k)).1.le) (W j (mem_range.1 k)).2
  --> w : WW x y ≤ ∑ i ∈ range nW, wco i * gu (we i) 0 lo h
  refine ⟨l.trans_le r, fun n => ?_⟩
  --> n : x ≠ y  ⊢ 1 / rho x y + WW x y - eta ≤ 1 / ‖x - y‖
  linarith [(m.iv (norm_sub_pos_iff.2 n)).2, (one_div_le_one_div_of_le l r).trans ((div_le_iff₀' l).2 c)]
lemma al_ge (i) : 0.001 ≤ al i := le_max_left _ _
lemma al_p (i) : 0 < al i := by linarith [al_ge i]
lemma al_2 (i j) : 0 < al i+al j := add_pos (al_p i) (al_p j)
def gg (i : ℕ) := ga (al i) (pt (cen i))
def VV (x : Space) := ∑ m ∈ range nV, vc m*ga (ve m) (pt (vp m)) x
lemma kd (F : Facts) (c) (hc : c < 2) (x : Space) : (if c = 0 then 0 else -theta) ≤ ∑ m ∈ range nL, kw c m*ga (ka m) (pt (kc m)) x := by
  obtain ⟨⟨-, -, -, -, -, -, -, E, -⟩, -, -, -, ⟨T, C, a, b, n, R⟩, B, -⟩ := F
  --> E : ∀ m < nV, 0 ≤ ve m
  --> T : ∀ i < nI, kl i < nI ∧ kr i < nI ∧ klo (kl i) ≤ klo i ∧ klo (kr i) ≤ khi (kl i) ∧ khi i ≤ khi (kr i)
  --> C : ∀ m < nL, ∀ k < 3, |kc m k| ≤ 1000;  a : kpt 0 ≤ -1000;  b : 1000 ≤ kpt nO;  n : nO ≤ nI
  --> R : ∀ i < nO, klo i = kpt i ∧ khi i = kpt (i + 1)
  --> B : ∀ i < nO, ∀ j < nO, ∀ k < nO, ∀ c < 2, bad c 150 i j k = 0
  let M (i : ℕ) (t : ℝ) := i < nI ∧ In (klo i) (khi i) t
  have sp {i t} (h : M i t) : M (kl i) t ∨ M (kr i) t := by
    obtain ⟨a, b, c, d, e⟩ := T i h.1
    --> hc : c✝ < 2;  a : kl i < nI;  b : kr i < nI;  c : klo (kl i) ≤ klo i;  d : klo (kr i) ≤ khi (kl i)
    --> e : khi i ≤ khi (kr i)
    exact (le_total (clp t) (khi (kl i))).imp (fun z => ⟨a, c.trans h.2.1, z⟩) fun z => ⟨b, d.trans z, h.2.2.trans e⟩
  have rt (t) : ∃ i < nO, M i t := by
    obtain ⟨i, h, k⟩ := cover (p := kpt) (n := nO) (x := clp t) (a.trans (le_max_left ..)) (le_trans (by simp [clp]) b) (by linarith)
    --> i : ℕ;  h : i < nO;  k : kpt i ≤ clp t ∧ clp t ≤ kpt (i + 1)
    exact ⟨i, h, by omega, by rwa [(R i h).1, (R i h).2]⟩
  obtain ⟨i, hi, u⟩ := rt (x 0); obtain ⟨j, hj, v⟩ := rt (x 1); obtain ⟨k, hk, w⟩ := rt (x 2)
  --> i : ℕ;  hi : i < nO;  u : M i (x.ofLp 0);  j : ℕ;  hj : j < nO;  v : M j (x.ofLp 1);  k : ℕ
  --> hk : k < nO;  w : M k (x.ofLp 2)
  have B := B i hi j hj k hk c hc
  --> B : bad c 150 i j k = 0
  clear hi hj hk; generalize 150 = d at B
  --> d : ℕ;  B : bad c d i j k = 0
  induction d using Nat.strong_induction_on generalizing i j k with | _ d ih => ?_
  --> ih : ∀ m < d, ∀ (i : ℕ), M i (x.ofLp 0) → ∀ (j : ℕ), M j (x.ofLp 1) → ∀ (k : ℕ), M k (x.ofLp 2) → bad c m i j k = 0 → (if c = 0 then 0 else -theta) ≤ ∑ m ∈ range nL, kw c m * ga (ka m) (pt (kc m)) x
  rw [bad] at B
  --> B : (if (if c = 0 then 0 else -theta) ≤ ∑ m ∈ range nL, if 7 ≤ kf c 0 i m + kf c 1 j m + kf c 2 k m then 0 else kt c 0 i m * kt c 1 j m * kt c 2 k m then 0 else if d = 0 then 1 else if max (kwd j) (kwd k) ≤ kwd i then bad c (d - 1) (kl i) j k + bad c (d - 1) (kr i) j k else if kwd k ≤ kwd j then bad c (d - 1) i (kl j) k + bad c (d - 1) i (kr j) k else bad c (d - 1) i j (kl k) + bad c (d - 1) i j (kr k)) = 0
  generalize (if c = 0 then 0 else -theta) = z at B ih ⊢
  --> z : ℝ;  B : (if z ≤ … then 0 else …) = 0
  --> ih : ∀ m < d, ∀ (i : ℕ), M i (x.ofLp 0) → ∀ (j : ℕ), M j (x.ofLp 1) → ∀ (k : ℕ), M k (x.ofLp 2) → bad c m i j k = 0 → z ≤ …
  --> ⊢ z ≤ ∑ m ∈ range nL, kw c m * ga (ka m) (pt (kc m)) x
  split_ifs at B with h d0
  --> h : z ≤ ∑ m ∈ range nL, if 7 ≤ kf c 0 i m + kf c 1 j m + kf c 2 k m then 0 else kt c 0 i m * kt c 1 j m * kt c 2 k m
  --> B : 0 = 0
  · refine h.trans (sum_le_sum fun m hm => ?_)
    --> m : ℕ;  hm : m ∈ range nL
    --> ⊢ (if 7 ≤ kf c 0 i m + kf c 1 j m + kf c 2 k m then 0 else kt c 0 i m * kt c 1 j m * kt c 2 k m) ≤ kw c m * ga (ka m) (pt (kc m)) x
    rw [mem_range] at hm
    --> hm : m < nL
    split_ifs with sk
    --> sk : 7 ≤ kf c 0 i m + kf c 1 j m + kf c 2 k m  ⊢ 0 ≤ kw c m * ga (ka m) (pt (kc m)) x
    · refine mul_nonneg (not_lt.1 fun z => ?_) (ga_pos ..).le
      --> ih : ∀ m < d, ∀ (i : ℕ), M i (x.ofLp 0) → ∀ (j : ℕ), M j (x.ofLp 1) → ∀ (k : ℕ), M k (x.ofLp 2) → bad c m i j k = 0 → z✝ ≤ …
      --> h : z✝ ≤ ∑ m ∈ range nL, if 7 ≤ kf c 0 i m + kf c 1 j m + kf c 2 k m then 0 else kt c 0 i m * kt c 1 j m * kt c 2 k m
      --> z : kw c m < 0  ⊢ False
      simp [kf, z] at sk
    --> sk : ¬7 ≤ kf c 0 i m + kf c 1 j m + kf c 2 k m
    --> ⊢ kt c 0 i m * kt c 1 j m * kt c 2 k m ≤ kw c m * ga (ka m) (pt (kc m)) x
    have p : 0 ≤ ka m := by unfold ka; split_ifs; exact (al_p _).le; /-> h✝ : ¬m < nC  ⊢ 0 ≤ ve (m - nC) -/ exact E _ (by unfold nL at hm; /-> hm : m < nC + nV  ⊢ m - nC < nV -/ omega)
    have e : ga (ka m) (pt (kc m)) x = rexp (-(ka m*(x 0-kc m 0)^2))*rexp (-(ka m*(x 1-kc m 1)^2))*rexp (-(ka m*(x 2-kc m 2)^2)) := by simp [ga, nsq, ← exp_add]; /-> ⊢ -(ka m * ((x.ofLp 0 - kc m 0) ^ 2 + (x.ofLp 1 - kc m 1) ^ 2 + (x.ofLp 2 - kc m 2) ^ 2)) = -(ka m * (x.ofLp 0 - kc m 0) ^ 2) + -(ka m * (x.ofLp 1 - kc m 1) ^ 2) + -(ka m * (x.ofLp 2 - kc m 2) ^ 2) -/ ring
    rw [e]; by_cases s : 0 ≤ kw c m <;> simp [kt, gb, s]
    --> s : 0 ≤ kw c m
    --> ⊢ gl (ka m) (kc m 0) (klo i) (khi i) * kw c m * gl (ka m) (kc m 1) (klo j) (khi j) * gl (ka m) (kc m 2) (klo k) (khi k) ≤ kw c m * (rexp (-(ka m * (x.ofLp 0 - kc m 0) ^ 2)) * rexp (-(ka m * (x.ofLp 1 - kc m 1) ^ 2)) * rexp (-(ka m * (x.ofLp 2 - kc m 2) ^ 2)))
    · have := mul_le_mul_of_nonneg_left (mul_le_mul (mul_le_mul (gl_le u.2 (ka m) (kc m 0)) (gl_le v.2 (ka m) (kc m 1)) (gl_nn ..) (by positivity)) (gl_le w.2 (ka m) (kc m 2)) (gl_nn ..) (by positivity)) s
      --> this : kw c m * (gl (ka m) (kc m 0) (klo i) (khi i) * gl (ka m) (kc m 1) (klo j) (khi j) * gl (ka m) (kc m 2) (klo k) (khi k)) ≤ kw c m * (rexp (-(ka m * (x.ofLp 0 - kc m 0) ^ 2)) * rexp (-(ka m * (x.ofLp 1 - kc m 1) ^ 2)) * rexp (-(ka m * (x.ofLp 2 - kc m 2) ^ 2)))
      linarith
    --> s : ¬0 ≤ kw c m
    --> ⊢ gu (ka m) (kc m 0) (klo i) (khi i) * kw c m * gu (ka m) (kc m 1) (klo j) (khi j) * gu (ka m) (kc m 2) (klo k) (khi k) ≤ kw c m * (rexp (-(ka m * (x.ofLp 0 - kc m 0) ^ 2)) * rexp (-(ka m * (x.ofLp 1 - kc m 1) ^ 2)) * rexp (-(ka m * (x.ofLp 2 - kc m 2) ^ 2)))
    · have := mul_le_mul_of_nonpos_left (mul_le_mul (mul_le_mul (gu_le u.2 p (C m hm 0 (by simp))) (gu_le v.2 p (C m hm 1 (by simp))) (by positivity) (exp_pos _).le) (gu_le w.2 p (C m hm 2 (by simp))) (by positivity) (by unfold gu; positivity)) (not_le.1 s).le
      --> this : kw c m * (gu (ka m) (kc m 0) (klo i) (khi i) * gu (ka m) (kc m 1) (klo j) (khi j) * gu (ka m) (kc m 2) (klo k) (khi k)) ≤ kw c m * (rexp (-(ka m * (x.ofLp 0 - kc m 0) ^ 2)) * rexp (-(ka m * (x.ofLp 1 - kc m 1) ^ 2)) * rexp (-(ka m * (x.ofLp 2 - kc m 2) ^ 2)))
      linarith
  --> h : ¬z ≤ ∑ m ∈ range nL, if 7 ≤ kf c 0 i m + kf c 1 j m + kf c 2 k m then 0 else kt c 0 i m * kt c 1 j m * kt c 2 k m
  --> d0 : ¬d = 0;  h✝ : max (kwd j) (kwd k) ≤ kwd i
  --> B : bad c (d - 1) (kl i) j k + bad c (d - 1) (kr i) j k = 0
  all_goals rw [Nat.add_eq_zero_iff] at B; have ih := ih (d-1) (by omega)
  --> B : bad c (d - 1) (kl i) j k = 0 ∧ bad c (d - 1) (kr i) j k = 0
  --> ih : ∀ (i : ℕ), M i (x.ofLp 0) → ∀ (j : ℕ), M j (x.ofLp 1) → ∀ (k : ℕ), M k (x.ofLp 2) → bad c (d - 1) i j k = 0 → …
  · exact (sp u).elim (fun u => ih _ u _ v _ w B.1) fun u => ih _ u _ v _ w B.2
  --> h✝¹ : ¬max (kwd j) (kwd k) ≤ kwd i;  h✝ : kwd k ≤ kwd j
  --> B : bad c (d - 1) i (kl j) k = 0 ∧ bad c (d - 1) i (kr j) k = 0
  --> ih : ∀ (i : ℕ), M i (x.ofLp 0) → ∀ (j : ℕ), M j (x.ofLp 1) → ∀ (k : ℕ), M k (x.ofLp 2) → bad c (d - 1) i j k = 0 → …
  · exact (sp v).elim (fun v => ih _ u _ v _ w B.1) fun v => ih _ u _ v _ w B.2
  --> h✝¹ : ¬max (kwd j) (kwd k) ≤ kwd i;  h✝ : ¬kwd k ≤ kwd j
  --> B : bad c (d - 1) i j (kl k) = 0 ∧ bad c (d - 1) i j (kr k) = 0
  --> ih : ∀ (i : ℕ), M i (x.ofLp 0) → ∀ (j : ℕ), M j (x.ofLp 1) → ∀ (k : ℕ), M k (x.ofLp 2) → bad c (d - 1) i j k = 0 → …
  · exact (sp w).elim (fun w => ih _ u _ v _ w B.1) fun w => ih _ u _ v _ w B.2
lemma sr_c {M} [AddCommMonoid M] {n} {f g : ℕ → M} (h : ∀ i, i < n → f i = g i) : ∑ i ∈ range n, f i = ∑ i ∈ range n, g i := sum_congr rfl fun i k => h i (mem_range.1 k)
lemma sr_add {n m} {f : ℕ → ℝ} (g h : ℕ → ℝ) (a : ∀ i < n, f i = g i) (b : ∀ i < m, f (n+i) = h i) : ∑ i ∈ range (n+m), f i = ∑ i ∈ range n, g i+∑ i ∈ range m, h i := by
  rw [sum_range_add, sr_c a, sr_c b]
lemma kd' (F : Facts) (x) : VV x ≤ ∑ m ∈ range nP, fw m*gg m x ∧ ∑ m ∈ range nP, fw m*(1/(2*al m)*gg m x) ≤ theta := by
  have e (f : ℕ → ℝ) : ∑ m ∈ range nC, fw m*f m = ∑ m ∈ range nP, fw m*f m := sum_subset (range_mono F.1.2.2.2.2.2.2.1) fun m _ h => by simp [fw, mem_range.not.1 h]
  have a := kd F 0 (by simp) x; have b := kd F 1 (by simp) x
  --> a : (if 0 = 0 then 0 else -theta) ≤ ∑ m ∈ range nL, kw 0 m * ga (ka m) (pt (kc m)) x
  --> b : (if 1 = 0 then 0 else -theta) ≤ ∑ m ∈ range nL, kw 1 m * ga (ka m) (pt (kc m)) x
  rw [nL, sr_add (fun m => fw m*gg m x) (fun m => -(vc m*ga (ve m) (pt (vp m)) x)) (fun i h => by simp [kw, ka, kc, pt, h, gg]) (fun i h => by simp [kw, ka, kc, pt])] at a
  --> a : (if 0 = 0 then 0 else -theta) ≤ ∑ i ∈ range nC, fw i * gg i x + ∑ i ∈ range nV, -(vc i * ga (ve i) (pt (vp i)) x)
  rw [nL, sr_add (fun m => -(fw m*(1/(2*al m)*gg m x))) 0 (fun i h => by simp [kw, ka, kc, pt, h, gg]; ring) (fun i h => by simp [kw])] at b
  --> b : (if 1 = 0 then 0 else -theta) ≤ ∑ i ∈ range nC, -(fw i * (1 / (2 * al i) * gg i x)) + ∑ i ∈ range nV, 0 i
  exact ⟨by simpa [e, VV] using a, by simpa [e] using b⟩
def UU (x : Space) := ∑ a ∈ range nQ, wco (qlab a)*qc a*ga (we (qlab a)) (pt (qp a)) x
lemma VV_eq (x) : VV x = 4*gsum nN nco Numerics.ne x zA+2*gsum nN nco Numerics.ne x zB-UU x+(eps+delta) := by
  have p (z : ℝ) : pt (fun k => if k = 2 then z else 0) = !₂[0,0,z] := by ext k; /-> k : Fin 3  ⊢ (pt fun k => if k = 2 then z else 0).ofLp k = !₂[0, 0, z].ofLp k -/ fin_cases k <;> simp
  rw [VV, nV, sum_range_succ, sum_range_add, sum_range_add, gsum, gsum, UU, mul_sum, mul_sum, sub_eq_add_neg, ← sum_neg_distrib]
  unfold vp
  refine congrArg₂ _ (congrArg₂ _ (congrArg₂ _ (sr_c fun i h => ?_) (sr_c fun i h => ?_)) (sr_c fun i h => ?_)) ?_
  --> i : ℕ;  h : i < nN
  --> ⊢ vc i * ga (ve i) (pt fun k => if i < nN then if k = 2 then 2.643 else 0 else if i < nN + nN then if k = 2 then -5.286 else 0 else if i < nN + nN + nQ then qp (i - (nN + nN)) k else 0) x = 4 * (nco i * ga (ne i) zA x)
  · simp [vc, ve, h, p, zA, mul_assoc]
  --> i : ℕ;  h : i < nN
  --> ⊢ vc (nN + i) * ga (ve (nN + i)) (pt fun k => if nN + i < nN then if k = 2 then 2.643 else 0 else if nN + i < nN + nN then if k = 2 then -5.286 else 0 else if nN + i < nN + nN + nQ then qp (nN + i - (nN + nN)) k else 0) x = 2 * (nco i * ga (ne i) zB x)
  · simp [vc, ve, h, p, zB, mul_assoc]
  --> i : ℕ;  h : i < nQ
  --> ⊢ vc (nN + nN + i) * ga (ve (nN + nN + i)) (pt fun k => if nN + nN + i < nN then if k = 2 then 2.643 else 0 else if nN + nN + i < nN + nN then if k = 2 then -5.286 else 0 else if nN + nN + i < nN + nN + nQ then qp (nN + nN + i - (nN + nN)) k else 0) x = -(wco (qlab i) * qc i * ga (we (qlab i)) (pt (qp i)) x)
  · simp [vc, ve, h, show ¬ nN+nN+i < nN by omega]
  --> ⊢ vc (nN + nN + nQ) * ga (ve (nN + nN + nQ)) (pt fun k => if nN + nN + nQ < nN then if k = 2 then 2.643 else 0 else if nN + nN + nQ < nN + nN then if k = 2 then -5.286 else 0 else if nN + nN + nQ < nN + nN + nQ then qp (nN + nN + nQ - (nN + nN)) k else 0) x = eps + delta
  · simp [vc, ve, ga, show ¬ nN+nN+nQ < nN by omega]
lemma gpd {a : ℝ} (h : 0 < a) {ι} (s : Finset ι) (q : ι → ℝ) (x : ι → Space) : 0 ≤ ∑ i ∈ s, ∑ j ∈ s, q i*q j*ga a (x j) (x i) := by
  have p : 0 < 2*a+2*a := by positivity
  have := (HI.sum s fun i _ => HI.sum s fun j _ => HI.mul ⟨(law_gg p (x i) (x j)).I, ga_ov p _ _⟩ (q i*q j)).nn fun y =>
    (mul_self_nonneg (∑ i ∈ s, q i*ga (2*a) (x i) y)).trans_eq (by rw [sum_mul_sum]; congr! 2; /-> y : Space;  x✝¹ : ι;  a✝¹ : x✝¹ ∈ s;  x✝ : ι;  a✝ : x✝ ∈ s  ⊢ q x✝¹ * ga (2 * a) (x x✝¹) y * (q x✝ * ga (2 * a) (x x✝) y) = q x✝¹ * q x✝ * (ga (2 * a) (x x✝¹) y * ga (2 * a) (x x✝) y) -/ ring)
  --> this : 0 ≤ ∑ i ∈ s, ∑ i_1 ∈ s, q i * q i_1 * ov (2 * a) (2 * a) (‖x i - x i_1‖ ^ 2)
  simp only [ov, mul_left_comm _ (p32 _), ← mul_sum, show 2*a*(2*a)/(2*a+2*a) = a by field_simp; ring] at this
  --> this : 0 ≤ p32 (π / (2 * a + 2 * a)) * ∑ i ∈ s, ∑ i_1 ∈ s, q i * q i_1 * rexp (-(a * ‖x i - x i_1‖ ^ 2))
  exact nonneg_of_mul_nonneg_right this (p32_pos (by positivity))
lemma ons (F : Facts) (x : X6) : ∑ i, UU (x i)-E0 ≤ (∑ i, ∑ j, WW (x i) (x j)-∑ i, WW (x i) (x i))/2 := by
  obtain ⟨⟨-, -, -, -, -, -, -, -, -, W, Q, -⟩, -⟩ := F
  --> W : ∀ m < nW, 0 < we m ∧ 0 ≤ wco m;  Q : ∀ m < nQ, qlab m < nW
  have e (y) : UU y = ∑ m ∈ range nW, wco m*∑ a ∈ range nQ, qq m a*ga (we m) (pt (qp a)) y := by
    simp only [mul_sum]; rw [sum_comm]; /-> ⊢ UU y = ∑ y_1 ∈ range nQ, ∑ x ∈ range nW, wco x * (qq x y_1 * ga (we x) (pt (qp y_1)) y) -/ exact sr_c fun a h => by simp [qq, Q a h, mul_assoc]
  simp only [e, E0, WW, gsum, sum_comm (t := range nW), ← pt_d]
  --> ⊢ ∑ y ∈ range nW, ∑ x_1, wco y * ∑ a ∈ range nQ, qq y a * ga (we y) (pt (qp a)) (x x_1) - ∑ x ∈ range nW, wco x * (3 + (∑ x_1 ∈ range nQ, ∑ x_2 ∈ range nQ, qq x x_1 * qq x x_2 * rexp (-(we x * ‖pt (qp x_1) - pt (qp x_2)‖ ^ 2))) / 2) ≤ (∑ y ∈ range nW, ∑ x_1, ∑ x_2, wco y * ga (we y) (x x_2) (x x_1) - ∑ y ∈ range nW, ∑ x_1, wco y * ga (we y) (x x_1) (x x_1)) / 2
  rw [← sum_sub_distrib, ← sum_sub_distrib, sum_div]
  --> ⊢ ∑ x_1 ∈ range nW, (∑ x_2, wco x_1 * ∑ a ∈ range nQ, qq x_1 a * ga (we x_1) (pt (qp a)) (x x_2) - wco x_1 * (3 + (∑ x ∈ range nQ, ∑ x_2 ∈ range nQ, qq x_1 x * qq x_1 x_2 * rexp (-(we x_1 * ‖pt (qp x) - pt (qp x_2)‖ ^ 2))) / 2)) ≤ ∑ i ∈ range nW, (∑ x_1, ∑ x_2, wco i * ga (we i) (x x_2) (x x_1) - ∑ x_1, wco i * ga (we i) (x x_1) (x x_1)) / 2
  refine sum_le_sum fun m h => ?_
  --> m : ℕ;  h : m ∈ range nW
  --> ⊢ ∑ x_1, wco m * ∑ a ∈ range nQ, qq m a * ga (we m) (pt (qp a)) (x x_1) - wco m * (3 + (∑ x ∈ range nQ, ∑ x_1 ∈ range nQ, qq m x * qq m x_1 * rexp (-(we m * ‖pt (qp x) - pt (qp x_1)‖ ^ 2))) / 2) ≤ (∑ x_1, ∑ x_2, wco m * ga (we m) (x x_2) (x x_1) - ∑ x_1, wco m * ga (we m) (x x_1) (x x_1)) / 2
  have ⟨p, q⟩ := W m (mem_range.1 h)
  --> p : 0 < we m;  q : 0 ≤ wco m
  have := gpd p (univ.disjSum (range nQ)) (Sum.elim (fun _ => 1) (-qq m ·)) (Sum.elim x fun a => pt (qp a))
  --> this : 0 ≤ ∑ i ∈ univ.disjSum (range nQ), ∑ j ∈ univ.disjSum (range nQ), Sum.elim (fun x => 1) (fun x => -qq m x) i * Sum.elim (fun x => 1) (fun x => -qq m x) j * ga (we m) (Sum.elim x (fun a => pt (qp a)) j) (Sum.elim x (fun a => pt (qp a)) i)
  simp [sum_add_distrib, sum_comm (s := range nQ) (t := (univ : Finset (Fin 6))), ga_c _ (x _) (pt _)] at this
  --> this : 0 ≤ ∑ x_1, ∑ x_2, ga (we m) (x x_2) (x x_1) + -∑ y, ∑ x_1 ∈ range nQ, qq m x_1 * ga (we m) (pt (qp x_1)) (x y) + (∑ x ∈ range nQ, ∑ x_1 ∈ range nQ, qq m x * qq m x_1 * ga (we m) (pt (qp x_1)) (pt (qp x)) + -∑ y, ∑ x_1 ∈ range nQ, qq m x_1 * ga (we m) (pt (qp x_1)) (x y))
  simp only [← mul_sum]; simp [ga] at this ⊢; nlinarith

def ms {M} [AddCommGroup M] [Module ℝ M] (m : ℕ) (f : ℕ → M) (i : ℕ) : M := ∑ t ∈ range (slen m i), sval (sst m i+t)•f (sidx (sst m i+t))
def Ok (m r c : ℕ) := ∀ i < r, ∀ t < slen m i, sidx (sst m i+t) < c
lemma Ok.cg {m r c i} (h : Ok m r c) (l : i < r) {f g : ℕ → ℝ} (e : ∀ k < c, f k = g k) : ms m f i = ms m g i := sr_c fun t k => by rw [e _ (h i l t k)]
lemma ms_map {M} [AddCommGroup M] [Module ℝ M] (l : M →ₗ[ℝ] ℝ) (m f i) : l (ms m f i) = ms m (fun k => l (f k)) i := by simp [ms]
lemma ms_sum (m n i) (f : ℕ → ℕ → ℝ) (y : ℕ → ℝ) : ∑ k ∈ range n, ms m (f · k) i*y k = ms m (fun j => ∑ k ∈ range n, f j k*y k) i := by
  simp only [ms, smul_eq_mul, sum_mul, mul_sum, mul_assoc]; /-> ⊢ ∑ x ∈ range n, ∑ x_1 ∈ range (slen m i), sval (sst m i + x_1) * (f (sidx (sst m i + x_1)) x * y x) = ∑ x ∈ range (slen m i), ∑ i_1 ∈ range n, sval (sst m i + x) * (f (sidx (sst m i + x)) i_1 * y i_1) -/ exact sum_comm
lemma Ok.dn {m r c i} (h : Ok m r c) (l : i < r) (f : ℕ → ℝ) : ∑ k ∈ range c, ms m (fun j => if j = k then (1:ℝ) else 0) i*f k = ms m f i := by
  rw [ms_sum]; /-> ⊢ ms m (fun j => ∑ k ∈ range c, (if j = k then 1 else 0) * f k) i = ms m f i -/ exact h.cg l fun k z => by simp [z]
lemma Ok.ex {m r c} (h : Ok m r c) (x : ℕ → ℝ) : ∃ z : ℕ → ℝ, ∀ f, ∑ i ∈ range r, x i*ms m f i = ∑ k ∈ range c, z k*f k :=
  ⟨fun k => ∑ i ∈ range r, x i*ms m (fun j => if j = k then (1:ℝ) else 0) i, fun f => by
    --> ⊢ ∑ i ∈ range r, x i * ms m f i = ∑ k ∈ range c, (fun k => ∑ i ∈ range r, x i * ms m (fun j => if j = k then 1 else 0) i) k * f k
    simp only [sum_mul]; rw [sum_comm]; /-> ⊢ ∑ i ∈ range r, x i * ms m f i = ∑ y ∈ range r, ∑ x_1 ∈ range c, x y * ms m (fun j => if j = x_1 then 1 else 0) y * f x_1 -/ exact sr_c fun i l => by rw [← h.dn l, mul_sum]; /-> i : ℕ;  l : i < r  ⊢ ∑ i_1 ∈ range c, x i * (ms m (fun j => if j = i_1 then 1 else 0) i * f i_1) = ∑ x_1 ∈ range c, x i * ms m (fun j => if j = x_1 then 1 else 0) i * f x_1 -/ simp only [mul_assoc]⟩
def bf (n m : ℕ) (A : ℕ → ℕ → ℝ) (x y : ℕ → ℝ) := ∑ i ∈ range n, ∑ j ∈ range m, x i*A i j*y j
lemma bf_l (n m A x y) : bf n m A x y = ∑ i ∈ range n, x i*∑ j ∈ range m, y j*A i j := by simp only [bf, mul_sum]; congr! 2; ring
lemma bf_t (n m A x y) : bf n m A x y = bf m n (fun i j => A j i) y x := by unfold bf; rw [sum_comm]; congr! 2; ring
lemma bf_add (n m) (A B : ℕ → ℕ → ℝ) (x y) : bf n m (fun i j => A i j+B i j) x y = bf n m A x y+bf n m B x y := by simp only [bf, mul_add, add_mul, sum_add_distrib]
lemma bf_sub (n m) (A B : ℕ → ℕ → ℝ) (x y) : bf n m (fun i j => A i j-B i j) x y = bf n m A x y-bf n m B x y := by simp only [bf, mul_sub, sub_mul, sum_sub_distrib]
lemma bf_mul (n m c) (A : ℕ → ℕ → ℝ) (x y) : bf n m (fun i j => c*A i j) x y = c*bf n m A x y := by simp only [bf, mul_sum]; congr! 2; ring
lemma bf_div (n m c) (A : ℕ → ℕ → ℝ) (x y) : bf n m (fun i j => A i j/c) x y = bf n m A x y/c := by simp only [div_eq_inv_mul, bf_mul]
lemma bf_sum (n m r) (A : ℕ → ℕ → ℕ → ℝ) (x y) : bf n m (fun i j => ∑ k ∈ range r, A k i j) x y = ∑ k ∈ range r, bf n m (A k) x y := by
  simp only [bf, mul_sum, sum_mul, sum_comm (t := range r)]
lemma bf_r1 (n m) (a b x y : ℕ → ℝ) : bf n m (fun i j => a i*b j) x y = (∑ i ∈ range n, a i*x i)*∑ j ∈ range m, b j*y j := by rw [bf, sum_mul_sum]; congr! 2; /-> a✝¹ : x✝¹ ∈ range n;  a✝ : x✝ ∈ range m  ⊢ x x✝¹ * (a x✝¹ * b x✝) * y x✝ = a x✝¹ * x x✝¹ * (b x✝ * y x✝) -/ ring
lemma bf_c {n m A B x y} (h : ∀ i < n, ∀ j < m, A i j = B i j) : bf n m A x y = bf n m B x y := sr_c fun i a => sr_c fun j b => by rw [h i a j b]
lemma bf_bil {M} [AddCommGroup M] [Module ℝ M] (B : M →ₗ[ℝ] M →ₗ[ℝ] ℝ) (n m) (g : ℕ → M) (x y : ℕ → ℝ) : B (∑ i ∈ range n, x i•g i) (∑ i ∈ range m, y i•g i) = bf n m (fun i j => B (g i) (g j)) x y := by
  rw [bf_t, bf_l]; /-> ⊢ … = ∑ i ∈ range m, y i * ∑ j ∈ range n, x j * (B (g j)) (g i) -/ simp
lemma chain {a b c n m} (h : Ok a n n ∧ Ok b n m ∧ Ok c m m) (N L K : ℕ → ℕ → ℝ)
    (e : K = fun i j => ms a (ms b (ms c fun k => 2*L k j-ms a (ms b (ms c (N · k))) j)) i) (x) : ∃ z, bf n n K x x = 2*bf m n L z x-bf m m N z z := by
  obtain ⟨u, hu⟩ := h.1.ex x; obtain ⟨v, hv⟩ := h.2.1.ex u; obtain ⟨z, hz⟩ := h.2.2.ex v
  --> u : ℕ → ℝ;  hu : ∀ (f : ℕ → ℝ), ∑ i ∈ range n, x i * ms a f i = ∑ k ∈ range n, u k * f k;  v : ℕ → ℝ
  --> hv : ∀ (f : ℕ → ℝ), ∑ i ∈ range n, u i * ms b f i = ∑ k ∈ range m, v k * f k;  z : ℕ → ℝ
  --> hz : ∀ (f : ℕ → ℝ), ∑ i ∈ range m, v i * ms c f i = ∑ k ∈ range m, z k * f k
  use z; rw [e, bf_t, bf_l]; simp only [hu, hv, hz]
  --> ⊢ ∑ x_1 ∈ range n, x x_1 * ∑ k ∈ range m, z k * (2 * L k x_1 - ms a (ms b (ms c fun x => N x k)) x_1) = 2 * bf m n L z x - bf m m N z z
  rw [← bf_l, bf_t, bf_sub, bf_mul, bf_t m m]; /-> ⊢ 2 * bf m n L z x - bf m n (fun i => ms a (ms b (ms c fun x => N x i))) z x = 2 * bf m n L z x - bf m m (fun i j => N j i) z z -/ simp only [bf_l, hu, hv, hz]
lemma law_g (i j) : Law (fun x => gg i x*gg j x) (fun x => x) (Sm i j) (1/(al i+al j)) (pt (pc i j)) := by
  convert! law_gg (al_2 i j) (pt (cen i)) (pt (cen j)) using 1
  --> ⊢ Sm i j = ov (al i) (al j) (‖pt (cen i) - pt (cen j)‖ ^ 2)
  · rw [pt_d]; /-> ⊢ Sm i j = ov (al i) (al j) (∑ k ∈ range 3, Numerics.sq (cen i k - cen j k)) -/ rfl
  --> ⊢ pt (pc i j) = mid (al i) (al j) (pt (cen i)) (pt (cen j))
  · ext k; simp [mid, pc]; /-> k : Fin 3  ⊢ (al i * cen i ↑k + al j * cen j ↑k) / (al i + al j) = (al i + al j)⁻¹ * (al i * cen i ↑k) + (al i + al j)⁻¹ * (al j * cen j ↑k) -/ ring
lemma Sm_c (i j) : Sm i j = Sm j i := by rw [← (law_g i j).z, ← (law_g j i).z]; /-> ⊢ ∫ (x : Space), gg i x * gg j x = ∫ (x : Space), gg j x * gg i x -/ simp only [mul_comm]
lemma pc_c (i j) : pc i j = pc j i := by ext k; /-> k : ℕ  ⊢ pc i j k = pc j i k -/ simp only [pc, add_comm]

def gs_ (i : ℕ) : SS := gS (al_p i) (pt (cen i))
def BW {k : Space → ℝ} (h : Bd k) : SS →ₗ[ℝ] SS →ₗ[ℝ] ℝ := LinearMap.mk₂ ℝ (fun f g => ∫ x, f x*g x*k x)
  (fun f g l => by simpa [add_mul] using integral_add (h.Im (S_I f l)) (h.Im (S_I g l))) (fun _ _ _ => by simp [mul_assoc, integral_const_mul])
  (fun f g l => by simpa [mul_add, add_mul] using integral_add (h.Im (S_I f g)) (h.Im (S_I f l))) (fun c _ _ => by simp [mul_left_comm _ c, mul_assoc, integral_const_mul])
lemma BW_hi {k} (h : Bd k) (f g : SS) : HI (fun x => f x*g x*k x) (BW h f g) := ⟨h.Im (S_I f g), rfl⟩
lemma BW_c {k} (h : Bd k) (f g) : BW h f g = BW h g f := ((BW_hi h g f).cg (fun _ => by ring) rfl).2
def B1 := BW (Bd.c 1)
lemma B1_hi (f g : SS) : HI (fun x => f x*g x) (B1 f g) := (BW_hi _ f g).cg (by simp) rfl
def DD : SS →ₗ[ℝ] SS →ₗ[ℝ] ℝ := ∑ k, B1.compl₁₂ (dS (ee k)) (dS (ee k))
lemma DD_hi (f g) : HI (gd f g) (DD f g) := (HI.sum univ fun k _ => B1_hi (dS (ee k) f) (dS (ee k) g)).cg (fun _ => rfl) (by simp [DD])
lemma DD_c (f g) : DD f g = DD g f := by simp [DD, B1, BW_c _ (dS _ f)]
lemma B1_g (i j) : B1 (gs_ i) (gs_ j) = Sm i j := (B1_hi ..).2.symm.trans (law_g i j).z
lemma DD_g (i j) : DD (gs_ i) (gs_ j) = Dm i j := by
  have d (i k x) : dS (ee k) (gs_ i) x = gg i x*(-2*al i*(x k-cen i k)) := dS_line _ _ _ 0 _ (-al i) fun t => by
    --> k : Fin 3;  x : Space;  t : ℝ
    --> ⊢ (gs_ i) (x + t • ee k) = (gs_ i) x * rexp (t * (-2 * al i * (x.ofLp k - cen i ↑k)) + t ^ 2 * -al i)
    simp only [gs_, gS_ap, ga, ← exp_add, nsq]; congr 1; /-> ⊢ -(al i * ((x + t • ee k - pt (cen i)).ofLp 0 ^ 2 + (x + t • ee k - pt (cen i)).ofLp 1 ^ 2 + (x + t • ee k - pt (cen i)).ofLp 2 ^ 2)) = -(al i * ((x - pt (cen i)).ofLp 0 ^ 2 + (x - pt (cen i)).ofLp 1 ^ 2 + (x - pt (cen i)).ofLp 2 ^ 2)) + … -/ fin_cases k <;> simp <;> ring
  have M (c) := have I : Integrable fun x => gg i x*gg j x*‖x-c‖^2 := S_I3 (gs_ i) (gs_ j) (tg_n c)
    (HI.of I).cg (fun _ => rfl) ((law_g i j).mom _ I).symm
  --> M : ∀ (c : Space), HI (fun x => gg i x * gg j x * ‖x - c‖ ^ 2) (Sm i j * (3 / 2 * (1 / (al i + al j)) + ‖pt (pc i j) - c‖ ^ 2))
  refine (DD_hi ..).2.symm.trans (((((M (pt (cen i))).add (M (pt (cen j)))).sub (HI.mul ⟨(law_g i j).I, (law_g i j).z⟩ (dd i j))).mul (2*al i*al j)).cg (fun x => ?_) ?_).2
  --> x : Space
  --> ⊢ gd (gs_ i) (gs_ j) x = 2 * al i * al j * (gg i x * gg j x * ‖x - pt (cen i)‖ ^ 2 + gg i x * gg j x * ‖x - pt (cen j)‖ ^ 2 - dd i j * (gg i x * gg j x))
  · simp [gd, d, Fin.sum_univ_three, nsq, dd, sum_range_succ]; ring
  --> ⊢ Dm i j = 2 * al i * al j * (Sm i j * (3 / 2 * (1 / (al i + al j)) + ‖pt (pc i j) - pt (cen i)‖ ^ 2) + Sm i j * (3 / 2 * (1 / (al i + al j)) + ‖pt (pc i j) - pt (cen j)‖ ^ 2) - dd i j * Sm i j)
  · have := al_2 i j; simp [Dm, nsq, dd, sum_range_succ, pc]; field_simp; /-> this : 0 < al i + al j  ⊢ (long) -/ ring
lemma ga_bd {a} (h : 0 ≤ a) (c) : Bd (ga a c) := ⟨by fun_prop, 1, fun x => by rw [norm_of_nonneg (ga_pos ..).le]; /-> ⊢ ga a c x ≤ 1 -/ exact ga_le h ..⟩
lemma Bd.sum {X : Type} [MeasurableSpace X] {n} {f : ℕ → X → ℝ} (c : ℕ → ℝ) (h : ∀ i < n, Bd (f i)) : Bd fun x => ∑ i ∈ range n, c i*f i x := by
  induction n with
  --> h : ∀ i < 0, Bd (f i)  ⊢ Bd fun x => ∑ i ∈ range 0, c i * f i x
  | zero => exact .c 0
  --> ih : (∀ i < n, Bd (f i)) → Bd fun x => ∑ i ∈ range n, c i * f i x;  h : ∀ i < n + 1, Bd (f i)
  --> ⊢ Bd fun x => ∑ i ∈ range (n + 1), c i * f i x
  | succ n ih => simp only [sum_range_succ]; /-> ⊢ Bd fun x => ∑ i ∈ range n, c i * f i x + c n * f n x -/ exact (ih fun i _ => h i (by omega)).add ((Bd.c _).mul (h n (by omega)))
lemma d3_eq (f g : ℕ → ℝ) : d3 (f 0) (f 1) (f 2) (g 0) (g 1) (g 2) = ‖pt f-pt g‖^2 := by simp [d3, nsq]
section
variable (F : Facts)
include F
lemma ve_p (m) (h : m < nV) : 0 ≤ ve m := F.1.2.2.2.2.2.2.2.1 m h
lemma Vb : Bd VV := Bd.sum _ fun m h => ga_bd (ve_p F m h) _
lemma V_g (i j) : BW (Vb F) (gs_ i) (gs_ j) = Vm i j := by
  refine ((HI.sum (range nV) fun m h => ((law_g i j).hi (ve_p F m (mem_range.1 h)) (pt (vp m))).mul (vc m)).cg (fun x => ?_) ?_).2
  --> x : Space
  --> ⊢ (gs_ i) x * (gs_ j) x * VV x = ∑ i_1 ∈ range nV, vc i_1 * (gg i x * gg j x * ga (ve i_1) (pt (vp i_1)) x)
  · rw [VV, mul_sum]; /-> ⊢ ∑ i_1 ∈ range nV, (gs_ i) x * (gs_ j) x * (vc i_1 * ga (ve i_1) (pt (vp i_1)) x) = … -/ exact sr_c fun _ _ => mul_left_comm ..
  --> ⊢ Vm i j = ∑ i_1 ∈ range nV, vc i_1 * (Sm i j * kk (ve i_1) (1 / (al i + al j)) (‖pt (pc i j) - pt (vp i_1)‖ ^ 2))
  · simp only [Vm, d3_eq, mul_sum]; /-> ⊢ ∑ i_1 ∈ range nV, Sm i j * (vc i_1 * …) = ∑ i_1 ∈ range nV, vc i_1 * (Sm i j * kk (ve i_1) (1 / (al i + al j)) (‖pt (pc i j) - pt (vp i_1)‖ ^ 2)) -/ exact sr_c fun _ _ => mul_left_comm ..
lemma V2_g (i j) : BW (Vb F).sq (gs_ i) (gs_ j) = V2h (max i j) (min i j) := by
  wlog h : j ≤ i generalizing i j
  --> this : ∀ (i j : ℕ), j ≤ i → ((BW ⋯) (gs_ i)) (gs_ j) = V2h (max i j) (min i j);  h : ¬j ≤ i
  · rw [BW_c, this j i (by omega), max_comm, min_comm]
  --> h : j ≤ i
  rw [max_eq_left h, min_eq_right h, V2h, if_pos h]
  --> ⊢ ((BW ⋯) (gs_ i)) (gs_ j) = V2 i j
  refine ((HI.sum (range nV) fun m h => HI.sum (range (m+1)) fun n k => ((law_g i j).hi (add_nonneg (ve_p F m (mem_range.1 h)) (ve_p F n (by simp at h k; omega))) (pt (wp m n))).mul (ww m n)).cg (fun x => ?_) ?_).2
  --> x : Space
  --> ⊢ (gs_ i) x * (gs_ j) x * (fun x => VV x ^ 2) x = ∑ i_1 ∈ range nV, ∑ i_2 ∈ range (i_1 + 1), ww i_1 i_2 * (gg i x * gg j x * ga (ve i_1 + ve i_2) (pt (wp i_1 i_2)) x)
  · beta_reduce; rw [VV, pow_two, sum_mul_sum, ← tri _ _ fun _ _ _ _ => mul_comm _ _]; simp only [mul_sum]
    --> ⊢ ∑ x_1 ∈ range nV, ∑ i_1 ∈ range (x_1 + 1), (gs_ i) x * (gs_ j) x * (vc x_1 * ga (ve x_1) (pt (vp x_1)) x * (vc i_1 * ga (ve i_1) (pt (vp i_1)) x) * if i_1 = x_1 then 1 else 2) = …
    refine sr_c fun m a => sr_c fun n b => ?_
    --> m : ℕ;  a : m < nV;  n : ℕ;  b : n < m + 1
    --> ⊢ (gs_ i) x * (gs_ j) x * (vc m * ga (ve m) (pt (vp m)) x * (vc n * ga (ve n) (pt (vp n)) x) * if n = m then 1 else 2) = ww m n * (gg i x * gg j x * ga (ve m + ve n) (pt (wp m n)) x)
    rw [mul_left_comm (ww _ _)]; congr 1
    --> ⊢ … = ww m n * ga (ve m + ve n) (pt (wp m n)) x
    have := ve_p F m a; have := ve_p F n (by omega)
    --> this✝ : 0 ≤ ve m;  this : 0 ≤ ve n
    by_cases z : ve m+ve n ≤ 0
    --> z : ve m + ve n ≤ 0
    · simp [ww, ga, show ve m = 0 by linarith, show ve n = 0 by linarith]
    --> z : ¬ve m + ve n ≤ 0
    rw [mul_mul_mul_comm, ga_mul (not_le.1 z), ww, if_neg z, pt_d, show pt (wp m n) = mid (ve m) (ve n) (pt (vp m)) (pt (vp n)) by ext k; simp [wp, z, mid]; ring]; push_cast; /-> ⊢ (vc m * vc n * (rexp (-(ve m * ve n / (ve m + ve n) * ∑ k ∈ range 3, Numerics.sq (vp m k - vp n k))) * ga (ve m + ve n) (mid (ve m) (ve n) (pt (vp m)) (pt (vp n))) x) * if n = m then 1 else 2) = (vc m * vc n * rexp (-(ve m * ve n / (ve m + ve n) * ∑ k ∈ range 3, Numerics.sq (vp m k - vp n k))) * if n = m then 1 else 2) * ga (ve m + ve n) (mid (ve m) (ve n) (pt (vp m)) (pt (vp n))) x -/ ring
  --> ⊢ V2 i j = ∑ i_1 ∈ range nV, ∑ i_2 ∈ range (i_1 + 1), ww i_1 i_2 * (Sm i j * kk (ve i_1 + ve i_2) (1 / (al i + al j)) (‖pt (pc i j) - pt (wp i_1 i_2)‖ ^ 2))
  · simp only [V2, d3_eq, mul_sum]; /-> ⊢ ∑ x ∈ range nV, ∑ i_1 ∈ range (x + 1), Sm i j * (ww x i_1 * kk (ve x + ve i_1) (1 / (al i + al j)) (‖pt (pc i j) - pt (wp x i_1)‖ ^ 2)) = … -/ exact sr_c fun _ _ => sr_c fun _ _ => mul_left_comm ..
lemma crude (f : SS) : BW (Vb F) f f ≤ ∑ m ∈ range nP, Fn m*B1 f (gs_ m)^2+theta*DD f f := by
  have A := HI.sum (range nP) fun m _ => (HI.of ((S_bd f).sq.Im (ga_I (al_p m) (pt (cen m))))).mul (fw m)
  --> A : HI (fun x => ∑ i ∈ range nP, fw i * (ga (al i) (pt (cen i)) x * f x ^ 2)) (∑ i ∈ range nP, fw i * ∫ (x : Space), ga (al i) (pt (cen i)) x * f x ^ 2)
  have B := HI.sum (range nP) fun m _ => ((HI.of ((gd_bd f f).Im (ga_I (al_p m) (pt (cen m))))).mul (1/(2*al m))).mul (fw m)
  --> B : HI (fun x => ∑ i ∈ range nP, fw i * (1 / (2 * al i) * (ga (al i) (pt (cen i)) x * gd f f x))) (∑ i ∈ range nP, fw i * (1 / (2 * al i) * ∫ (x : Space), ga (al i) (pt (cen i)) x * gd f f x))
  refine ((BW_hi _ f f).le A fun x => ?_).trans (le_trans ?_ (add_le_add le_rfl (B.le ((DD_hi f f).mul theta) fun x => ?_)))
  --> x : Space  ⊢ f x * f x * VV x ≤ ∑ i ∈ range nP, fw i * (ga (al i) (pt (cen i)) x * f x ^ 2)
  · simp only [← mul_assoc, ← sum_mul]; rw [mul_comm, ← pow_two]; gcongr; /-> ⊢ VV x ≤ ∑ i ∈ range nP, fw i * ga (al i) (pt (cen i)) x -/ exact (kd' F x).1
  --> ⊢ ∑ i ∈ range nP, fw i * ∫ (x : Space), ga (al i) (pt (cen i)) x * f x ^ 2 ≤ … + ∑ i ∈ range nP, fw i * (1 / (2 * al i) * ∫ (x : Space), ga (al i) (pt (cen i)) x * gd f f x)
  · rw [← sum_add_distrib]; refine sum_le_sum fun m _ => ?_
    --> m : ℕ;  x✝ : m ∈ range nP
    --> ⊢ fw m * ∫ (x : Space), ga (al m) (pt (cen m)) x * f x ^ 2 ≤ Fn m * (B1 f) (gs_ m) ^ 2 + fw m * (1 / (2 * al m) * ∫ (x : Space), ga (al m) (pt (cen m)) x * gd f f x)
    refine (mul_le_mul_of_nonneg_left (poin (al_p m) _ f) (by unfold fw; positivity)).trans_eq ?_
    --> ⊢ fw m * ((∫ (x : Space), ga (al m) (pt (cen m)) x * f x) ^ 2 / p32 (π / al m) + 1 / (2 * al m) * …) = Fn m * (B1 f) (gs_ m) ^ 2 + fw m * (1 / (2 * al m) * ∫ (x : Space), ga (al m) (pt (cen m)) x * gd f f x)
    rw [← (B1_hi ..).2, Fn]; simp only [gs_, gS_ap, mul_comm (f _)]; /-> ⊢ … = fw m / p32 (π / al m) * (∫ (x : Space), ga (al m) (pt (cen m)) x * f x) ^ 2 + … -/ ring
  --> x : Space
  --> ⊢ ∑ i ∈ range nP, fw i * (1 / (2 * al i) * (ga (al i) (pt (cen i)) x * gd f f x)) ≤ theta * gd f f x
  · refine le_trans ?_ (mul_le_mul_of_nonneg_right (kd' F x).2 (sum_nonneg fun _ _ => mul_self_nonneg _) : _*gd f f x ≤ _)
    --> ⊢ … ≤ (∑ m ∈ range nP, fw m * (1 / (2 * al m) * gg m x)) * gd f f x
    simp only [sum_mul, mul_assoc, gg, le_rfl]
lemma oneK (f : SS) (y : ℕ → ℝ) (hy : ∀ k, B1 f (gs_ k) = y k) : bf nP nP K1f y y-∑ m ∈ range nP, Fn m*y m^2 ≤ (theta+cc)*DD f f-BW (Vb F) f f+delta*B1 f f := by
  obtain ⟨z, hz⟩ := chain F.2.2.2.2.2.2.2.2.2.1 N1 L1 K1f rfl y
  --> z : ℕ → ℝ;  hz : bf nP nP K1f y y = 2 * bf nz nP L1 z y - bf nz nz N1 z z
  have ⟨t0, d0, c0, _, _, nu, _⟩ := F.1
  --> t0 : 0 < theta;  d0 : 0 < delta;  c0 : 0 < cc;  left✝¹ : 0 < hardy;  left✝ : hardy < 1;  nu : nU ≤ nP
  --> right✝ : nC ≤ nP ∧ (∀ m < nV, 0 ≤ ve m) ∧ (∀ m < nN, 0 ≤ ne m ∧ 0 ≤ nco m) ∧ (∀ m < nW, 0 < we m ∧ 0 ≤ wco m) ∧ (∀ m < nQ, qlab m < nW) ∧ ∀ m < nR, 0 ≤ re m
  obtain ⟨p, hp⟩ : ∃ p : ℕ → ℝ, ∀ i, z (nU+i) = p i := ⟨_, fun _ => rfl⟩
  obtain ⟨s, hs⟩ : ∃ s : ℕ → ℝ, ∀ i, z (nU+nU+i) = s i := ⟨_, fun _ => rfl⟩
  have n1 (i) : ¬ nU+nU+i < nU := by omega
  have n2 (i) : ¬ nU+i < nU := by omega
  have n3 (i) : ¬ nU+nU+i < nU+nU := by omega
  have eN : bf nz nz N1 z z = bf nU nU Nuu z z+ -2/delta*bf nU nU Vm z p+ -2*theta/cc*bf nU nP Sm z s+bf nU nU Sm p p/delta+bf nP nP Jm s s/cc := by
    rw [← bf_mul, ← bf_mul, ← bf_div, ← bf_div]
    --> ⊢ bf nz nz N1 z z = bf nU nU Nuu z z + bf nU nU (fun i j => -2 / delta * Vm i j) z p + bf nU nP (fun i j => -2 * theta / cc * Sm i j) z s + bf nU nU (fun i j => Sm i j / delta) p p + bf nP nP (fun i j => Jm i j / cc) s s
    simp only [bf, nz, sum_range_add, hp, hs]
    simp only [N1, sum_add_distrib, n1, n2, n3, if_false, add_lt_add_iff_left, Nat.add_sub_cancel_left]
    simp [sum_range, show ∀ i : Fin nU, i.1 < nU+nU by omega]
  have eL : bf nz nP L1 z y = ∑ m ∈ range nP, Fn m*y m*∑ i ∈ range nU, z i*Sm i m-∑ i ∈ range nU, p i*y i+∑ i ∈ range nP, s i*y i := by
    rw [bf, nz, sum_range_add, sum_range_add, sub_eq_add_neg, ← sum_neg_distrib, sum_comm]
    --> ⊢ ∑ y_1 ∈ range nP, ∑ x ∈ range nU, z x * L1 x y_1 * y y_1 + ∑ x ∈ range nU, ∑ j ∈ range nP, z (nU + x) * L1 (nU + x) j * y j + ∑ x ∈ range nP, ∑ j ∈ range nP, z (nU + nU + x) * L1 (nU + nU + x) j * y j = … + ∑ x ∈ range nU, -(p x * y x) + ∑ i ∈ range nP, s i * y i
    refine congrArg₂ _ (congrArg₂ _ (sr_c fun i h => ?_) (sr_c fun i h => ?_)) (sr_c fun i h => ?_)
    --> i : ℕ;  h : i < nP
    --> ⊢ ∑ x ∈ range nU, z x * L1 x i * y i = Fn i * y i * ∑ i_1 ∈ range nU, z i_1 * Sm i_1 i
    · rw [mul_sum]; /-> ⊢ ∑ x ∈ range nU, z x * L1 x i * y i = ∑ i_1 ∈ range nU, Fn i * y i * (z i_1 * Sm i_1 i) -/ exact sr_c fun j k => by simp [L1, k]; /-> j : ℕ;  k : j < nU  ⊢ z j * (Fn i * Sm j i) * y i = Fn i * y i * (z j * Sm j i) -/ ring
    --> i : ℕ;  h : i < nU  ⊢ ∑ j ∈ range nP, z (nU + i) * L1 (nU + i) j * y j = -(p i * y i)
    · simp [L1, h, hp, h.trans_le nu]
    --> i : ℕ;  h : i < nP  ⊢ ∑ j ∈ range nP, z (nU + nU + i) * L1 (nU + nU + i) j * y j = s i * y i
    · simp [L1, h, hs, n1]
  let G (n) (c : ℕ → ℝ) : SS := ∑ i ∈ range n, c i•gs_ i
  have bil (B n m a b) : _ = _ := bf_bil (M := SS) B n m gs_ a b
  --> bil : ∀ (B : SS →ₗ[ℝ] SS →ₗ[ℝ] ℝ) (n m : ℕ) (a b : ℕ → ℝ), (B (∑ i ∈ range n, a i • gs_ i)) (∑ i ∈ range m, b i • gs_ i) = bf n m (fun i j => (B (gs_ i)) (gs_ j)) a b
  have Y (n c) : ∑ i ∈ range n, c i*y i = B1 f (G n c) := by simp [G, hy]
  have Su (m) : ∑ i ∈ range nU, z i*Sm i m = B1 (G nU z) (gs_ m) := by simp [G, B1_g]
  have eS (n m a b) : bf n m Sm a b = B1 (G n a) (G m b) := by simp only [G, bf_bil, B1_g]
  have eV (n m a b) : bf n m Vm a b = BW (Vb F) (G n a) (G m b) := by simp only [G, bf_bil, V_g F]
  have eU : bf nU nU Nuu z z = ∑ m ∈ range nP, Fn m*B1 (G nU z) (gs_ m)^2-bf nU nU Vm z z+(theta+theta*theta/cc)*DD (G nU z) (G nU z)+BW (Vb F).sq (G nU z) (G nU z)/delta := by
    simp only [← Su]; simp only [G, bf_bil, DD_g, V2_g F]; unfold Nuu
    --> ⊢ bf nU nU (fun i j => ∑ k ∈ range nP, Fn k * Sm i k * Sm j k - Vm i j + (theta + theta * theta / cc) * Dm i j + V2h (max i j) (min i j) / delta) z z = ∑ x ∈ range nP, Fn x * (∑ i ∈ range nU, z i * Sm i x) ^ 2 - bf nU nU Vm z z + (theta + theta * theta / cc) * bf nU nU (fun i j => Dm i j) z z + bf nU nU (fun i j => V2h (max i j) (min i j)) z z / delta
    simp only [bf_add, bf_sub, bf_div, bf_sum, mul_assoc, bf_mul, bf_r1, pow_two, mul_comm (z _)]
  have C : 2*B1 (cc•f+theta•G nU z) (G nP s) ≤ DD (cc•f+theta•G nU z) (cc•f+theta•G nU z)+bf nP nP Jm s s := by
    rw [← (B1_hi ..).2, ← (DD_hi ..).2]
    --> ⊢ 2 * ∫ (x : Space), (fun x => (cc • f + theta • G nU z) x * (G nP s) x) x ≤ (∫ (x : Space), gd (cc • f + theta • G nU z) (cc • f + theta • G nU z) x) + bf nP nP Jm s s
    refine (baz _ nP al s al_p _).trans_eq ?_
    --> ⊢ … + ∑ i ∈ range nP, ∑ j ∈ range nP, s i * s j * (p32 (π / (al i + al j)) / (2 * (al i * al j / (al i + al j))) * bo (al i * al j / (al i + al j) * ‖pt (cen i) - pt (cen j)‖ ^ 2)) = (∫ (x : Space), gd (cc • f + theta • G nU z) (cc • f + theta • G nU z) x) + bf nP nP Jm s s
    simp only [pt_d, bf, Jm, dd, mul_right_comm (s _) (s _)]
  rw [hz, eN, eL, eU]; simp only [Y, Su, eS, eV]
  generalize G nU z = u at C ⊢; generalize G nU p = P; generalize G nP s = S at C ⊢
  --> u P S : SS
  --> C : 2 * (B1 (cc • f + theta • u)) S ≤ (DD (cc • f + theta • u)) (cc • f + theta • u) + bf nP nP Jm s s
  --> ⊢ 2 * (∑ x ∈ range nP, Fn x * y x * (B1 u) (gs_ x) - (B1 f) P + (B1 f) S) - (∑ m ∈ range nP, Fn m * (B1 u) (gs_ m) ^ 2 - ((BW ⋯) u) u + (theta + theta * theta / cc) * (DD u) u + ((BW ⋯) u) u / delta + -2 / delta * ((BW ⋯) u) P + -2 * theta / cc * (B1 u) S + (B1 P) P / delta + bf nP nP Jm s s / cc) - ∑ m ∈ range nP, Fn m * y m ^ 2 ≤ …
  have A := crude F (f-u)
  --> A : ((BW ⋯) (f - u)) (f - u) ≤ ∑ m ∈ range nP, Fn m * (B1 (f - u)) (gs_ m) ^ 2 + theta * (DD (f - u)) (f - u)
  have B := (((((((B1_hi f f).mul (delta^2)).sub ((BW_hi (Vb F) f u).mul (2*delta))).add ((B1_hi f P).mul (2*delta))).add (BW_hi (Vb F).sq u u)).sub ((BW_hi (Vb F) u P).mul 2)).add (B1_hi P P)).nn
    fun x => (sq_nonneg (delta*f x-VV x*u x+P x)).trans_eq (by ring)
  --> B : 0 ≤ delta ^ 2 * (B1 f) f - 2 * delta * ((BW ⋯) f) u + 2 * delta * (B1 f) P + ((BW ⋯) u) u - 2 * ((BW ⋯) u) P + (B1 P) P
  simp only [map_sub, map_add, map_smul, LinearMap.sub_apply, LinearMap.add_apply, LinearMap.smul_apply, smul_eq_mul, hy, DD_c u f, BW_c _ u f] at A C
  --> A : ((BW ⋯) f) f - ((BW ⋯) f) u - (((BW ⋯) f) u - ((BW ⋯) u) u) ≤ ∑ x ∈ range nP, Fn x * (y x - (B1 u) (gs_ x)) ^ 2 + theta * ((DD f) f - (DD f) u - ((DD f) u - (DD u) u))
  --> C : 2 * (cc * (B1 f) S + theta * (B1 u) S) ≤ cc * (cc * (DD f) f + theta * (DD f) u) + theta * (cc * (DD f) u + theta * (DD u) u) + bf nP nP Jm s s
  simp only [show ∀ a b c : ℝ, a*(b-c)^2 = a*b^2-2*(a*b*c)+a*c^2 by intros; ring, sum_add_distrib, sum_sub_distrib, ← mul_sum] at A
  --> A : … ≤ ∑ x ∈ range nP, Fn x * y x ^ 2 - 2 * ∑ i ∈ range nP, Fn i * y i * (B1 u) (gs_ i) + ∑ x ∈ range nP, Fn x * (B1 u) (gs_ x) ^ 2 + …
  rw [← sub_nonneg] at A C ⊢
  --> C : 0 ≤ … - 2 * (cc * (B1 f) S + theta * (B1 u) S)
  --> A : 0 ≤ … - (((BW ⋯) f) f - ((BW ⋯) f) u - (((BW ⋯) f) u - ((BW ⋯) u) u))
  --> ⊢ 0 ≤ … - (2 * (∑ x ∈ range nP, Fn x * y x * (B1 u) (gs_ x) - (B1 f) P + (B1 f) S) - (∑ m ∈ range nP, Fn m * (B1 u) (gs_ m) ^ 2 - ((BW ⋯) u) u + (theta + theta * theta / cc) * (DD u) u + ((BW ⋯) u) u / delta + -2 / delta * ((BW ⋯) u) P + -2 * theta / cc * (B1 u) S + (B1 P) P / delta + bf nP nP Jm s s / cc) - ∑ m ∈ range nP, Fn m * y m ^ 2)
  convert! add_nonneg (add_nonneg A (div_nonneg B d0.le)) (div_nonneg C c0.le) using 1
  field_simp; ring
omit F in
lemma cI {X : Type} [MeasureSpace X] [TopologicalSpace X] [OpensMeasurableSpace X] {f G k : X → ℝ} (c : Continuous f) (s : HasCompactSupport f) (g : Continuous G) (p : ∀ x, 0 < G x)
    (I : Integrable fun x => G x/k x) : Integrable fun x => f x^2/k x := by
  have C : Continuous fun x => f x*(f x/G x) := c.mul (c.div g fun x => (p x).ne')
  exact (Bd.Im ⟨C.measurable, s.mul_right.exists_bound_of_continuous C⟩ I).congr (.of_forall fun x => by have := p x; /-> x : X;  this : 0 < G x  ⊢ (fun x => G x / k x * (f x * (f x / G x))) x = (fun x => f x ^ 2 / k x) x -/ field_simp)
lemma Nb (c) : Bd (gsum nN nco Numerics.ne · c) := Bd.sum _ fun m h => ga_bd (F.1.2.2.2.2.2.2.2.2.1 m h).1 _
lemma nucl (f : SS) (hc : HasCompactSupport f) (c) : ∃ r, HI (fun x => f x^2/‖x-c‖) r ∧ r ≤ BW (Nb F c) f f+hardy*(4*DD f f) := by
  have I := cI f.continuous hc (ga_cont 1 0) (ga_pos _ _) ((law_ga one_pos 0).coul (by simp) c).1
  --> I : Integrable (fun x => f x ^ 2 / ‖x - c‖) volume
  refine ⟨_, .of I, ?_⟩
  --> ⊢ ∫ (x : Space), f x ^ 2 / ‖x - c‖ ≤ ((BW ⋯) f) f + hardy * (4 * (DD f) f)
  have := f.continuous
  --> this : Continuous ⇑f
  have ne : ∀ᵐ x, 0 < ‖x-c‖ := (Measure.ae_ne volume c).mono fun _ => norm_sub_pos_iff.2
  refine le_of_tendsto (tendsto_integral_filter_of_dominated_convergence (l := 𝓝[>] (0:ℝ)) (F := fun ε x => f x^2/√(‖x-c‖^2+ε)) _ (.of_forall fun _ => Measurable.aestronglyMeasurable (by fun_prop)) ?_ I ?_) ?_
  --> ⊢ ∀ᶠ (n : ℝ) in 𝓝[>] 0, ∀ᵐ (a : Space), ‖f a ^ 2 / √(‖a - c‖ ^ 2 + n)‖ ≤ f a ^ 2 / ‖a - c‖
  · filter_upwards [self_mem_nhdsWithin] with t (ht : 0 < t)
    --> t : ℝ;  ht : 0 < t  ⊢ ∀ᵐ (a : Space), ‖f a ^ 2 / √(‖a - c‖ ^ 2 + t)‖ ≤ f a ^ 2 / ‖a - c‖
    filter_upwards [ne] with x h
    --> x : Space;  h : 0 < ‖x - c‖  ⊢ ‖f x ^ 2 / √(‖x - c‖ ^ 2 + t)‖ ≤ f x ^ 2 / ‖x - c‖
    rw [norm_of_nonneg (by positivity)]; gcongr; /-> ⊢ ‖x - c‖ ≤ √(‖x - c‖ ^ 2 + t) -/ exact le_sqrt_of_sq_le (by linarith)
  --> ⊢ ∀ᵐ (a : Space), Tendsto (fun n => f a ^ 2 / √(‖a - c‖ ^ 2 + n)) (𝓝[>] 0) (𝓝 (f a ^ 2 / ‖a - c‖))
  · filter_upwards [ne] with x h
    --> x : Space;  h : 0 < ‖x - c‖
    --> ⊢ Tendsto (fun n => f x ^ 2 / √(‖x - c‖ ^ 2 + n)) (𝓝[>] 0) (𝓝 (f x ^ 2 / ‖x - c‖))
    exact tendsto_const_nhds.div (((show Continuous fun ε => √(‖x-c‖^2+ε) by fun_prop).tendsto' 0 _ (by simp)).mono_left nhdsWithin_le_nhds) h.ne'
  --> ⊢ ∀ᶠ (c_1 : ℝ) in 𝓝[>] 0, ∫ (a : Space), f a ^ 2 / √(‖a - c‖ ^ 2 + c_1) ≤ ((BW ⋯) f) f + hardy * (4 * (DD f) f)
  filter_upwards [self_mem_nhdsWithin] with t (ht : 0 < t)
  --> t : ℝ;  ht : 0 < t
  --> ⊢ ∫ (a : Space), f a ^ 2 / √(‖a - c‖ ^ 2 + t) ≤ ((BW ⋯) f) f + hardy * (4 * (DD f) f)
  have J : Integrable fun x => f x^2/(‖x-c‖^2+t) := by
    simp only [pow_two (f _), mul_div_assoc]
    --> ⊢ Integrable (fun x => f x * (f x / (‖x - c‖ ^ 2 + t))) volume
    exact Continuous.integrable_of_hasCompactSupport (by fun_prop (disch := intros; positivity)) hc.mul_right
  have K := (BW_hi (Nb F c) f f).add ((HI.of J).mul hardy)
  --> K : HI (fun x => f x * f x * gsum nN nco Numerics.ne x c + hardy * (f x ^ 2 / (‖x - c‖ ^ 2 + t))) (((BW ⋯) f) f + hardy * ∫ (x : Space), f x ^ 2 / (‖x - c‖ ^ 2 + t))
  refine (integral_mono_of_nonneg (.of_forall fun _ => by positivity) K.1 (.of_forall fun x => ?_)).trans ?_
  --> x : Space
  --> ⊢ f x ^ 2 / √(‖x - c‖ ^ 2 + t) ≤ (fun x => f x * f x * gsum nN nco Numerics.ne x c + hardy * (f x ^ 2 / (‖x - c‖ ^ 2 + t))) x
  · have := mul_le_mul_of_nonneg_left (nuc_le F x c ht) (sq_nonneg (f x))
    --> this : f x ^ 2 * (1 / √(‖x - c‖ ^ 2 + t)) ≤ f x ^ 2 * (gsum nN nco Numerics.ne x c + hardy / (‖x - c‖ ^ 2 + t))
    linear_combination this
  --> ⊢ ∫ (a : Space), f a * f a * gsum nN nco Numerics.ne a c + hardy * (f a ^ 2 / (‖a - c‖ ^ 2 + t)) ≤ …
  · rw [K.2, ← (DD_hi f f).2]; have := F.1.2.2.2.1; gcongr; /-> this : 0 < hardy  ⊢ ∫ (x : Space), f x ^ 2 / (‖x - c‖ ^ 2 + t) ≤ 4 * ∫ (x : Space), gd f f x -/ exact hardy_ f hc c ht
end
def uu (x : Space) := UU x-(2/‖x-zB‖+4/‖x-zA‖)-eps
def gV (i : ℕ) : V := ⟨gg i, (ga_cont _ _).measurable, rexp (0.001*‖pt (cen i)‖^2), fun x => by
  --> ⊢ ‖gg i x‖ ≤ rexp (1e-3 * ‖pt (cen i)‖ ^ 2) * Wt.w x
  change ‖ga _ _ x‖ ≤ _*ga _ _ _
  --> ⊢ ‖ga (al i) (pt (cen i)) x‖ ≤ rexp (1e-3 * ‖pt (cen i)‖ ^ 2) * ga 5e-4 0 x
  rw [norm_of_nonneg (ga_pos ..).le, ga, ga, ← exp_add, exp_le_exp]
  --> ⊢ -(al i * ‖x - pt (cen i)‖ ^ 2) ≤ 1e-3 * ‖pt (cen i)‖ ^ 2 + -(5e-4 * ‖x - 0‖ ^ 2)
  generalize pt (cen i) = c
  --> c : Space  ⊢ -(al i * ‖x - c‖ ^ 2) ≤ 1e-3 * ‖c‖ ^ 2 + -(5e-4 * ‖x - 0‖ ^ 2)
  have : ‖x-0‖^2+‖x-c-c‖^2 = 2*‖x-c‖^2+2*‖c‖^2 := by simp [nsq]; /-> ⊢ x.ofLp 0 ^ 2 + x.ofLp 1 ^ 2 + x.ofLp 2 ^ 2 + ((x.ofLp 0 - c.ofLp 0 - c.ofLp 0) ^ 2 + (x.ofLp 1 - c.ofLp 1 - c.ofLp 1) ^ 2 + (x.ofLp 2 - c.ofLp 2 - c.ofLp 2) ^ 2) = 2 * ((x.ofLp 0 - c.ofLp 0) ^ 2 + (x.ofLp 1 - c.ofLp 1) ^ 2 + (x.ofLp 2 - c.ofLp 2) ^ 2) + 2 * (c.ofLp 0 ^ 2 + c.ofLp 1 ^ 2 + c.ofLp 2 ^ 2) -/ ring
  nlinarith [mul_le_mul_of_nonneg_right (al_ge i) (sq_nonneg ‖x-c‖), sq_nonneg ‖x-c-c‖]⟩
def orb : ℕ → V := ms 7 (ms 6 gV)
def tP (k a : ℕ) : V := ∑ p ∈ range nM, tp k a p•orb p
def tD (k a : ℕ) : V := gV («to» k+a)-tP k a
def tE (k a : ℕ) : V := gV («to» k+a)+tP k a
lemma orb_eq (F : Facts) (l : V →ₗ[ℝ] ℝ) {p} (h : p < nM) : ∑ k ∈ range nP, Cm p k*l (gV k) = l (orb p) := by
  obtain ⟨a, b, c, -⟩ := F.2.1
  --> a : ∀ i < nH, ∀ t < slen 6 i, sidx (sst 6 i + t) < nG
  --> b : ∀ i < nM, ∀ t < slen 7 i, sidx (sst 7 i + t) < nH;  c : nG ≤ nP
  simp only [orb, ms_map]
  --> ⊢ ∑ k ∈ range nP, Cm p k * l (gV k) = ms 7 (fun k => ms 6 (fun k => l (gV k)) k) p
  exact (ms_sum 7 nP p Ch _).trans (Ok.cg b h fun k z => Ok.dn (fun i u t v => (a i u t v).trans_le c) z _)
lemma one (F : Facts) (f : SS) (hc : HasCompactSupport f) (G : Gd f) (o : V → ℝ) (ho : ∀ p, o p = ∫ x, p.1 x*f x) :
    ∑ p ∈ range nM, ∑ q ∈ range nM, X1 p q*(o (orb p)*o (orb q))+∑ k ∈ range 2, ∑ a ∈ range (tm k), ∑ b ∈ range (tm k), tA k a b*(o (tD k a)*o (tD k b)) ≤ ∫ x, gd f f x/2+uu x*f x^2 := by
  obtain ⟨l, rfl⟩ : ∃ l : V →ₗ[ℝ] ℝ, o = l := ⟨ip.flip ⟨f, G⟩, funext ho⟩
  --> ⊢ ∑ p ∈ range nM, ∑ q ∈ range nM, X1 p q * (l (orb p) * l (orb q)) + ∑ k ∈ range 2, ∑ a ∈ range (tm k), ∑ b ∈ range (tm k), tA k a b * (l (tD k a) * l (tD k b)) ≤ …
  have K := oneK F f (fun k => l (gV k)) fun k => by rw [ho, B1, BW_c]; /-> k : ℕ  ⊢ ((BW B1._proof_1) (gs_ k)) f = ∫ (x : Space), ↑(gV k) x * f x -/ exact (B1_hi ..).2.symm
  --> K : (bf nP nP K1f (fun k => l (gV k)) fun k => l (gV k)) - ∑ m ∈ range nP, Fn m * l (gV m) ^ 2 ≤ (theta + cc) * (DD f) f - ((BW ⋯) f) f + delta * (B1 f) f
  obtain ⟨a, A, ha⟩ := nucl F f hc zA; obtain ⟨b, B, hb⟩ := nucl F f hc zB
  --> a : ℝ;  A : HI (fun x => f x ^ 2 / ‖x - zA‖) a;  ha : a ≤ ((BW ⋯) f) f + hardy * (4 * (DD f) f)
  --> b : ℝ;  B : HI (fun x => f x ^ 2 / ‖x - zB‖) b;  hb : b ≤ ((BW ⋯) f) f + hardy * (4 * (DD f) f)
  rw [(((((((DD_hi f f).mul (1/2)).sub (BW_hi (Vb F) f f)).add ((B1_hi f f).mul delta)).add (((BW_hi (Nb F zA) f f).sub A).mul 4)).add (((BW_hi (Nb F zB) f f).sub B).mul 2)).cg (g := fun x => gd f f x/2+uu x*f x^2) (fun x => by rw [VV_eq, uu]; ring) rfl).2]
  --> ⊢ … ≤ 1 / 2 * (DD f) f - ((BW ⋯) f) f + delta * (B1 f) f + 4 * (((BW ⋯) f) f - a) + 2 * (((BW ⋯) f) f - b)
  have P : 0 ≤ bf _ _ _ _ _ := F.2.2.2.2.2.2.2.2.2.2.1 fun k => l (gV k)
  --> P : 0 ≤ bf nP nP (fun i j => (K1f i j - if i = j then Fn i else 0) - ∑ p ∈ range nM, Cm p i * XC j p - ∑ k ∈ range 2, ∑ a ∈ range (tm k), tQ k i a * tAQ k j a) (fun i => l (gV i)) fun j => l (gV j)
  have cg (n) (A W : ℕ → ℕ → ℝ) (v : ℕ → V) (h : ∀ p < n, ∑ k ∈ range nP, W p k*l (gV k) = l (v p)) :
      bf nP nP (fun i j => ∑ p ∈ range n, W p i*∑ q ∈ range n, A p q*W q j) (fun k => l (gV k)) (fun k => l (gV k)) = ∑ p ∈ range n, ∑ q ∈ range n, A p q*(l (v p)*l (v q)) := by
    simp only [mul_sum, mul_left_comm (W _ _), bf_sum, bf_mul, bf_r1]
    --> ⊢ ∑ x ∈ range n, ∑ x_1 ∈ range n, ∑ i ∈ range nP, A x x_1 * ((∑ i ∈ range nP, W x i * l (gV i)) * (W x_1 i * l (gV i))) = …
    exact sr_c fun p a => sr_c fun q b => by rw [← h p a, ← h q b]; /-> A✝ : HI (fun x => f x ^ 2 / ‖x - zA‖) a✝;  ha : a✝ ≤ ((BW ⋯) f) f + hardy * (4 * (DD f) f);  B : HI (fun x => f x ^ 2 / ‖x - zB‖) b✝;  hb : b✝ ≤ ((BW ⋯) f) f + hardy * (4 * (DD f) f);  p : ℕ;  a : p < n;  q : ℕ;  b : q < n  ⊢ ∑ i ∈ range nP, A p q * ((∑ i ∈ range nP, W p i * l (gV i)) * (W q i * l (gV i))) = A p q * ((∑ k ∈ range nP, W p k * l (gV k)) * ∑ k ∈ range nP, W q k * l (gV k)) -/ simp only [mul_sum]
  simp only [bf_sub, XC, tAQ] at P
  --> P : 0 ≤ (((bf nP nP K1f (fun i => l (gV i)) fun i => l (gV i)) - bf nP nP (fun i j => if i = j then Fn i else 0) (fun i => l (gV i)) fun i => l (gV i)) - bf nP nP (fun i j => ∑ p ∈ range nM, Cm p i * ∑ q ∈ range nM, X1 p q * Cm q j) (fun i => l (gV i)) fun i => l (gV i)) - bf nP nP (fun i j => ∑ k ∈ range 2, ∑ a ∈ range (tm k), tQ k i a * ∑ b ∈ range (tm k), tA k a b * tQ k j b) (fun i => l (gV i)) fun i => l (gV i)
  rw [cg nM X1 Cm orb fun p => orb_eq F l, bf_sum, sr_c fun k hk => cg (tm k) (tA k) (fun a j => tQ k j a) (tD k) fun a h => by
    --> A : HI (fun x => f x ^ 2 / ‖x - zA‖) a✝;  ha : a✝ ≤ ((BW ⋯) f) f + hardy * (4 * (DD f) f)
    --> P : 0 ≤ … - ∑ p ∈ range nM, ∑ q ∈ range nM, X1 p q * (l (orb p) * l (orb q)) - ∑ k ∈ range 2, bf nP nP (fun i j => …) (fun i => l (gV i)) fun i => l (gV i)
    --> k : ℕ;  hk : k < 2;  a : ℕ;  h : a < tm k  ⊢ ∑ k_1 ∈ range nP, tQ k k_1 a * l (gV k_1) = l (tD k a)
    have : «to» k+a < nP := by have := (F.2.1.2.2.2 k hk).1; /-> this : «to» k + tm k ≤ nP -/ omega
    simp [tQ, tD, tP, sub_mul, this, sum_mul]; rw [sum_comm]
    --> ⊢ ∑ y ∈ range nM, ∑ x ∈ range nP, tp k a y * Cm y x * l (gV x) = ∑ x ∈ range nM, tp k a x * l (orb x)
    exact sr_c fun p h => by rw [← orb_eq F l h, mul_sum]; simp only [mul_assoc]] at P
  --> P : 0 ≤ … - ∑ p ∈ range nM, ∑ q ∈ range nM, X1 p q * (l (orb p) * l (orb q)) - ∑ i ∈ range 2, ∑ p ∈ range (tm i), ∑ q ∈ range (tm i), tA i p q * (l (tD i p) * l (tD i q))
  have e : bf nP nP (fun i j => if i = j then Fn i else 0) (fun k => l (gV k)) (fun k => l (gV k)) = ∑ m ∈ range nP, Fn m*l (gV m)^2 := sr_c fun i h => by simp [h]; /-> i : ℕ;  h : i < nP  ⊢ l (gV i) * Fn i * l (gV i) = Fn i * l (gV i) ^ 2 -/ ring
  rw [cc] at K; /-> K : … ≤ (theta + (0.5 - 24 * hardy - theta)) * (DD f) f - ((BW ⋯) f) f + delta * (B1 f) f -/ linarith

abbrev V2_ := GS (Space × Space)
def tn : V →ₗ[ℝ] V →ₗ[ℝ] V2_ := LinearMap.mk₂ ℝ (fun p q => ⟨fun z => p.1 z.1*q.1 z.2, (gs p).tp q.2⟩)
  (fun _ _ _ => by ext; simp [add_mul]) (fun _ _ _ => by ext; simp [mul_assoc]) (fun _ _ _ => by ext; simp [mul_add]) (fun _ _ _ => by ext; /-> x✝ : Space × Space  ⊢ ↑⟨fun z => ↑x✝² z.1 * ↑(x✝³ • x✝¹) z.2, ⋯⟩ x✝ = ↑(x✝³ • ⟨fun z => ↑x✝² z.1 * ↑x✝¹ z.2, ⋯⟩) x✝ -/ simp [mul_left_comm])
lemma tn_ap (p q z) : (tn p q).1 z = p.1 z.1*q.1 z.2 := rfl
lemma pair_sum (n m) (f : ℕ → ℝ) : ∑ i ∈ range (n*m), f i = ∑ p ∈ range n, ∑ q ∈ range m, f (p*m+q) := by
  induction n with
  | zero => simp
  | succ n ih => rw [Nat.succ_mul, sum_range_add, ih, sum_range_succ]
lemma dv {q} (h : q < nM) (p) : (p*nM+q)/nM = p := by rw [add_comm, Nat.add_mul_div_right _ _ (by omega), Nat.div_eq_of_lt h, zero_add]
lemma md {q} (h : q < nM) (p) : (p*nM+q)%nM = q := Nat.mul_add_mod_of_lt h
lemma dvl {i} (h : i < mm) : i/nM < nM := Nat.div_lt_of_lt_mul h
lemma mdl {i} (h : i < mm) : i%nM < nM := Nat.mod_lt _ (Nat.zero_lt_of_lt (dvl h))
def tf (k : ℕ) : V2_ := ∑ a ∈ range (tm k), tc k a•tn (gV («to» k+a)) (gV («to» k+a))
def PF (i : ℕ) : V2_ := if i < mm then tn (orb (i/nM)) (orb (i%nM)) else tf (i-mm)
def RB (F : Facts) : V2_ →ₗ[ℝ] V2_ →ₗ[ℝ] ℝ := LinearMap.comp (σ₁₂ := .id ℝ) ip
  { toFun := fun f => ⟨fun z => rho z.1 z.2*f.1 z, (gs f).bd (Bd.sum _ fun m h => by simpa [ga] using (ga_bd (F.1.2.2.2.2.2.2.2.2.2.2.2 m h) 0).comp fun z : Space × Space => z.1-z.2)⟩
    map_add' := fun _ _ => by ext; /-> x✝ : Space × Space  ⊢ ↑⟨fun z => rho z.1 z.2 * ↑(x✝² + x✝¹) z, ⋯⟩ x✝ = ↑(⟨fun z => rho z.1 z.2 * ↑x✝² z, ⋯⟩ + ⟨fun z => rho z.1 z.2 * ↑x✝¹ z, ⋯⟩) x✝ -/ simp [mul_add]
    map_smul' := fun _ _ => by ext; simp [mul_left_comm] }
section
variable (F : Facts)
lemma RB_hi (f g : V2_) : HI (fun z => rho z.1 z.2*f.1 z*g.1 z) (RB F f g) := by
  unfold RB; rw [LinearMap.comp_apply]; /-> ⊢ HI … ((ip ({ toFun := fun f => ⟨fun z => rho z.1 z.2 * ↑f z, ⋯⟩, map_add' := ⋯, map_smul' := ⋯ } f)) g) -/ exact (ip_hi _ g).cg (fun _ => rfl) rfl
lemma RB_c (f g) : RB F f g = RB F g f := (RB_hi F f g).2.symm.trans ((RB_hi F g f).cg (fun _ => by ring) rfl).2
def RR (a b c d : V) := RB F (tn a c) (tn b d)
lemma RR_g (a b c d) : RR F (gV a) (gV b) (gV c) (gV d) = eri a b c d := by
  have L := (law_g a b).add ((law_g c d).smul (-1))
  --> L : Law (fun x => gg a x.1 * gg b x.1 * (gg c x.2 * gg d x.2)) (fun x => x.1 + -1 • x.2) (Sm a b * Sm c d) (1 / (al a + al b) + (-1) ^ 2 * (1 / (al c + al d))) (pt (pc a b) + -1 • pt (pc c d))
  refine (RB_hi ..).2.symm.trans ((HI.sum (range nR) fun m h => (L.hi (F.1.2.2.2.2.2.2.2.2.2.2.2 m (mem_range.1 h)) 0).mul (rco m)).cg (fun z => ?_) ?_).2
  --> z : Space × Space
  --> ⊢ rho z.1 z.2 * ↑((tn (gV a)) (gV c)) z * ↑((tn (gV b)) (gV d)) z = ∑ i ∈ range nR, rco i * (gg a z.1 * gg b z.1 * (gg c z.2 * gg d z.2) * ga (re i) 0 (z.1 + -1 • z.2))
  · simp only [rho, gsum, sum_mul, tn_ap]; /-> ⊢ ∑ i ∈ range nR, rco i * ga (re i) z.2 z.1 * (↑(gV a) z.1 * ↑(gV c) z.2) * (↑(gV b) z.1 * ↑(gV d) z.2) = … -/ exact sr_c fun m _ => by simp [gV, ga, ← sub_eq_add_neg]; /-> m : ℕ;  x✝ : m < nR  ⊢ rco m * rexp (-(re m * ‖z.1 - z.2‖ ^ 2)) * (gg a z.1 * gg c z.2) * (gg b z.1 * gg d z.2) = rco m * (… * rexp (-(re m * ‖z.1 - z.2‖ ^ 2))) -/ ring
  --> ⊢ eri a b c d = ∑ i ∈ range nR, rco i * (Sm a b * Sm c d * kk (re i) (1 / (al a + al b) + (-1) ^ 2 * (1 / (al c + al d))) (‖pt (pc a b) + -1 • pt (pc c d) - 0‖ ^ 2))
  · simp only [eri, ← pt_d, mul_sum]; /-> ⊢ ∑ i ∈ range nR, Sm a b * Sm c d * (rco i * kk (re i) (1 / (al a + al b) + 1 / (al c + al d)) (‖pt (pc a b) - pt (pc c d)‖ ^ 2)) = … -/ exact sr_c fun m _ => by simp [← sub_eq_add_neg]; /-> m : ℕ;  x✝ : m < nR  ⊢ Sm a b * Sm c d * (rco m * kk (re m) ((al a + al b)⁻¹ + (al c + al d)⁻¹) (‖pt (pc a b) - pt (pc c d)‖ ^ 2)) = rco m * (Sm a b * Sm c d * kk (re m) ((al a + al b)⁻¹ + (al c + al d)⁻¹) (‖pt (pc a b) - pt (pc c d)‖ ^ 2)) -/ ring
lemma RR_1 (a b c d) : RR F a b c d = RR F b a c d := (RB_hi ..).2.symm.trans ((RB_hi F (tn b c) (tn a d)).cg (fun _ => by simp only [tn_ap]; ring) rfl).2
lemma RR_2 (a b c d) : RR F a b c d = RR F a b d c := by rw [RR_1, RR, RB_c]; /-> ⊢ ((RB F) ((tn a) d)) ((tn b) c) = RR F a b d c -/ rfl
lemma RR_ms (m f i) (a b c : V) : RR F (ms m f i) a b c = ms m (fun k => RR F (f k) a b c) i := by simp [RR, ms]
lemma RR_ms2 (m f i) (a b c : V) : RR F a (ms m f i) b c = ms m (fun k => RR F a (f k) b c) i := by simp [RR, ms]
lemma RR_ms3 (m f i) (a b c : V) : RR F a b (ms m f i) c = ms m (fun k => RR F a b (f k) c) i := by simp [RR, ms]
lemma RR_ms4 (m f i) (a b c : V) : RR F a b c (ms m f i) = ms m (fun k => RR F a b c (f k)) i := by simp [RR, ms]
lemma Ok.c2 {m r c i} (h : Ok m r c) (l : i < r) {f g : ℕ → ℝ} (e : ∀ k < c, f k = g k) : ms m f i = ms m g i := h.cg l e
lemma R6_eq {p q r s} (hp : p < nM) (hq : q < nM) (hr : r < nM) (hs : s < nM) : R6 p r q s = RR F (orb p) (orb r) (orb q) (orb s) := by
  have A : Ok 6 nH nG := F.2.1.1; have B : Ok 7 nM nH := F.2.1.2.1
  obtain ⟨n, P⟩ := F.2.2.2.2.2.2.2.2.2.2.2.1
  --> n : nH ≤ nG
  --> P : ∀ a < nG, ∀ b < nG, pa (pk a b) = a ∧ pb (pk a b) = b ∨ pa (pk a b) = b ∧ pb (pk a b) = a
  have p1 (f : ℕ → V) (c d) {a b} (u : a < nG) (v : b < nG) : RR F (f (pa (pk a b))) (f (pb (pk a b))) c d = RR F (f a) (f b) c d := by
    obtain h | h := P a u b v <;> rw [h.1, h.2]; /-> h : pa (pk a b) = b ∧ pb (pk a b) = a  ⊢ RR F (f b) (f a) c d = RR F (f a) (f b) c d -/ exact RR_1 ..
  have p2 (f : ℕ → V) (c d) {a b} (u : a < nG) (v : b < nG) : RR F c d (f (pa (pk a b))) (f (pb (pk a b))) = RR F c d (f a) (f b) := by
    obtain h | h := P a u b v <;> rw [h.1, h.2]; /-> h : pa (pk a b) = b ∧ pb (pk a b) = a  ⊢ RR F c d (f b) (f a) = RR F c d (f a) (f b) -/ exact RR_2 ..
  have pl {a b} (u : a < nH) (v : b < nH) : pa (pk a b) < nH ∧ pb (pk a b) < nH := by have := P a (by omega) b (by omega); /-> this : pa (pk a b) = a ∧ pb (pk a b) = b ∨ pa (pk a b) = b ∧ pb (pk a b) = a -/ omega
  have e (a b c d) : erf4 a b c d = eri a b c d := by simp only [erf4, eri, e1, e2, Numerics.ex, kk, pct, al, neg_mul, mul_assoc]
  have r0 (i j) : R0 (max i j) (min i j) = RR F (gV (pa i)) (gV (pb i)) (gV (pa j)) (gV (pb j)) := by
    rw [RR_g, R0, if_pos min_le_max, e]
    --> ⊢ eri (pa (max i j)) (pb (max i j)) (pa (min i j)) (pb (min i j)) = eri (pa i) (pb i) (pa j) (pb j)
    rcases le_total i j with h | h <;> simp [h]
    --> h : i ≤ j  ⊢ eri (pa j) (pb j) (pa i) (pb i) = eri (pa i) (pb i) (pa j) (pb j)
    simp only [eri, ← pt_d]; /-> ⊢ Sm (pa j) (pb j) * Sm (pa i) (pb i) * ∑ x ∈ range nR, rco x * kk (re x) (1 / (al (pa j) + al (pb j)) + 1 / (al (pa i) + al (pb i))) (‖pt (pc (pa j) (pb j)) - pt (pc (pa i) (pb i))‖ ^ 2) = Sm (pa i) (pb i) * Sm (pa j) (pb j) * ∑ x ∈ range nR, rco x * kk (re x) (1 / (al (pa i) + al (pb i)) + 1 / (al (pa j) + al (pb j))) (‖pt (pc (pa i) (pb i)) - pt (pc (pa j) (pb j))‖ ^ 2) -/ rw [norm_sub_rev, add_comm, mul_comm (Sm _ _)]
  have r1 {i} (h : pa i < nH ∧ pb i < nH) (j) : R1 i j = RR F (ms 6 gV (pa i)) (ms 6 gV (pb i)) (gV (pa j)) (gV (pb j)) := by
    rw [RR_ms]; simp only [RR_ms2]
    --> ⊢ R1 i j = ms 6 (fun k => ms 6 (fun k_1 => RR F (gV k) (gV k_1) (gV (pa j)) (gV (pb j))) (pb i)) (pa i)
    exact A.cg h.1 fun a u => A.cg h.2 fun b v => (r0 (pk a b) j).trans (p1 gV _ _ u v)
  have r2 {a b c d} (u : a < nH) (v : b < nH) (w : c < nH) (x : d < nH) : R2 (pk a b) (pk c d) = RR F (ms 6 gV a) (ms 6 gV b) (ms 6 gV c) (ms 6 gV d) := by
    rw [← p1 (ms 6 gV) _ _ (u.trans_le n) (v.trans_le n), ← p2 (ms 6 gV) _ _ (w.trans_le n) (x.trans_le n), RR_ms3]; simp only [RR_ms4]
    --> ⊢ R2 (pk a b) (pk c d) = ms 6 (fun k => ms 6 (fun k_1 => RR F (ms 6 gV (pa (pk a b))) (ms 6 gV (pb (pk a b))) (gV k) (gV k_1)) (pb (pk c d))) (pa (pk c d))
    exact A.cg (pl w x).1 fun a y => A.cg (pl w x).2 fun b z => (r1 (pl u v) (pk a b)).trans (p2 gV _ _ y z)
  unfold orb; rw [RR_ms2]; simp only [RR_ms F 7]; simp only [RR_ms4 F 7]; simp only [RR_ms3 F 7]
  --> ⊢ R6 p r q s = ms 7 (fun k => ms 7 (fun k_1 => ms 7 (fun k_2 => ms 7 (fun k_3 => RR F (ms 6 gV k_1) (ms 6 gV k) (ms 6 gV k_3) (ms 6 gV k_2)) q) s) p) r
  exact B.cg hr fun b v => B.cg hp fun a u => B.cg hs fun d x => B.cg hq fun c w => r2 u v w x
lemma T2_eq (k p q) : T2 k p q = RB F (tf k) (tn (orb p) (orb q)) := by
  have t (m f i j) : RB F (tf k) (tn (ms m f i) (ms m f j)) = ms m (fun a => ms m (fun b => RB F (tf k) (tn (f a) (f b))) j) i := by
    conv_lhs => enter [2,1,2]; rw [ms]
    --> ⊢ ((RB F) (tf k)) ((tn (∑ t ∈ range (slen m i), sval (sst m i + t) • f (sidx (sst m i + t)))) (ms m f j)) = …
    simp only [map_sum, map_smul, LinearMap.sum_apply, LinearMap.smul_apply]; /-> ⊢ ∑ x ∈ range (slen m i), sval (sst m i + x) • ((RB F) (tf k)) ((tn (f (sidx (sst m i + x)))) (ms m f j)) = … -/ simp [ms]
  have e (b d) : RB F (tf k) (tn (gV b) (gV d)) = T0 k b d := by simp [T0, tf, ← RR_g F, RR]
  simp only [orb, t, e]; /-> ⊢ T2 k p q = ms 7 (fun a => ms 7 (fun b => ms 6 (fun a => ms 6 (fun b => T0 k a b) b) a) q) p -/ rfl
lemma N2_eq (i j) : RB F (PF i) (PF j) = N2 i j := by
  unfold PF N2; split_ifs with a b b
  --> a : i < mm;  b : j < mm
  --> ⊢ ((RB F) ((tn (orb (i / nM))) (orb (i % nM)))) ((tn (orb (j / nM))) (orb (j % nM))) = R6 (i / nM) (j / nM) (i % nM) (j % nM)
  · exact (R6_eq F (dvl a) (mdl a) (dvl b) (mdl b)).symm
  --> a : i < mm;  b : ¬j < mm
  --> ⊢ ((RB F) ((tn (orb (i / nM))) (orb (i % nM)))) (tf (j - mm)) = T2 (j - mm) (i / nM) (i % nM)
  · rw [T2_eq F, RB_c]
  --> a : ¬i < mm;  b : j < mm
  --> ⊢ ((RB F) (tf (i - mm))) ((tn (orb (j / nM))) (orb (j % nM))) = T2 (i - mm) (j / nM) (j % nM)
  · rw [T2_eq F]
  --> a : ¬i < mm;  b : ¬j < mm  ⊢ ((RB F) (tf (i - mm))) (tf (j - mm)) = TT (i - mm) (j - mm)
  · rw [RB_c]; simp [TT, tf, ← RR_g F]; /-> ⊢ ∑ x ∈ range (tm (i - mm)), tc (i - mm) x * ∑ x_1 ∈ range (tm (j - mm)), tc (j - mm) x_1 * ((RB F) ((tn (gV («to» (j - mm) + x_1))) (gV («to» (j - mm) + x_1)))) ((tn (gV («to» (i - mm) + x))) (gV («to» (i - mm) + x))) = ∑ x ∈ range (tm (i - mm)), tc (i - mm) x * ∑ x_1 ∈ range (tm (j - mm)), tc (j - mm) x_1 * RR F (gV («to» (i - mm) + x)) (gV («to» (j - mm) + x_1)) (gV («to» (i - mm) + x)) (gV («to» (j - mm) + x_1)) -/ exact sr_c fun a _ => congrArg _ (sr_c fun b _ => congrArg _ (RB_c ..))
include F
lemma two (f : V2_) (I : Integrable fun z => 1/rho z.1 z.2*f.1 z^2) (d : V → V → ℝ) (hd : ∀ p q, d p q = ip f (tn p q)) :
    ∑ i ∈ range mm, ∑ j ∈ range mm, X2 i j*(d (orb (i/nM)) (orb (i%nM))*d (orb (j/nM)) (orb (j%nM))) -
    ∑ k ∈ range 2, 1/(2*tau k)*(∑ a ∈ range (tm k), tc k a*(d (tD k a) (tE k a)+d (tE k a) (tD k a)))^2 ≤ ∫ z, 1/rho z.1 z.2*f.1 z^2 := by
  obtain ⟨-, -, -, -, -, -, -, -, -, -, -, -, C, P, -⟩ := id F
  --> C : (∀ i < mm + 2, ∀ t < slen 3 i, sidx (sst 3 i + t) < mm + 2) ∧ (∀ i < mm + 2, ∀ t < slen 4 i, sidx (sst 4 i + t) < mm + 2) ∧ ∀ i < mm + 2, ∀ t < slen 5 i, sidx (sst 5 i + t) < mm + 2
  --> P : psd (mm + 2) fun i j => K2f i j - X2 i j + ∑ k ∈ range 2, 2 / tau k * tv k i * tv k j
  let x (i) := ip f (PF i)
  obtain ⟨z, hz⟩ := chain C N2 L2 K2f rfl x
  --> z : ℕ → ℝ
  --> hz : bf (mm + 2) (mm + 2) K2f x x = 2 * bf (mm + 2) (mm + 2) L2 z x - bf (mm + 2) (mm + 2) N2 z z
  have P : 0 ≤ bf _ _ _ _ _ := P x
  --> P : 0 ≤ bf (mm + 2) (mm + 2) (fun i j => K2f i j - X2 i j + ∑ k ∈ range 2, 2 / tau k * tv k i * tv k j) x x
  let g := ∑ i ∈ range (mm+2), z i•PF i
  have e1 : bf (mm+2) (mm+2) N2 z z = RB F g g := by simp only [g, bf_bil, N2_eq]
  have e2 : bf (mm+2) (mm+2) L2 z x = ip f g := by rw [map_sum]; /-> ⊢ bf (mm + 2) (mm + 2) L2 z x = ∑ x ∈ range (mm + 2), (ip f) (z x • PF x) -/ exact sr_c fun i h => by simp [L2, h, x]
  have B := (((ip_hi f g).mul 2).sub (RB_hi F g g)).le (.of I) fun z => by
    --> hz : bf (mm + 2) (mm + 2) K2f x x = 2 * bf (mm + 2) (mm + 2) L2 z✝ x - bf (mm + 2) (mm + 2) N2 z✝ z✝
    --> e1 : bf (mm + 2) (mm + 2) N2 z✝ z✝ = ((RB F) g) g;  e2 : bf (mm + 2) (mm + 2) L2 z✝ x = (ip f) g
    --> z : Space × Space  ⊢ 2 * (↑f z * ↑g z) - rho z.1 z.2 * ↑g z * ↑g z ≤ 1 / rho z.1 z.2 * ↑f z ^ 2
    have := (rho_le F z.1 z.2).1
    --> this : 0 < rho z.1 z.2
    rw [one_div, le_inv_mul_iff₀ this]; /-> ⊢ rho z.1 z.2 * (2 * (↑f z * ↑g z) - rho z.1 z.2 * ↑g z * ↑g z) ≤ ↑f z ^ 2 -/ nlinarith [sq_nonneg (f.1 z-rho z.1 z.2*g.1 z)]
  --> B : 2 * (ip f) g - ((RB F) g) g ≤ ∫ (x : Space × Space), 1 / rho x.1 x.2 * ↑f x ^ 2
  simp only [bf_add, bf_sub, bf_sum, mul_assoc, bf_mul, bf_r1] at P
  --> P : 0 ≤ bf (mm + 2) (mm + 2) K2f x x - bf (mm + 2) (mm + 2) X2 x x + ∑ x_1 ∈ range 2, 2 / tau x_1 * ((∑ i ∈ range (mm + 2), tv x_1 i * x i) * ∑ i ∈ range (mm + 2), tv x_1 i * x i)
  refine le_trans (b := bf (mm+2) (mm+2) X2 x x-∑ k ∈ range 2, 2/tau k*((∑ i ∈ range (mm+2), tv k i*x i)*∑ i ∈ range (mm+2), tv k i*x i)) (le_of_eq (congrArg₂ _ ?_ (sr_c fun k hk => ?_))) (by linarith)
  --> ⊢ … = bf (mm + 2) (mm + 2) X2 x x
  · simp only [bf, sum_range_add, show ∀ i j, X2 (mm+i) j = 0 by simp [X2], show ∀ i j, X2 j (mm+i) = 0 by simp [X2], mul_zero, zero_mul, sum_const_zero, add_zero]
    --> ⊢ … = ∑ x_1 ∈ range mm, ∑ j ∈ range mm, x x_1 * X2 x_1 j * x j
    exact sr_c fun i a => sr_c fun j b => by simp only [x, PF, a, b, if_true, hd]; /-> i : ℕ;  a : i < mm;  j : ℕ;  b : j < mm  ⊢ X2 i j * ((ip f) ((tn (orb (i / nM))) (orb (i % nM))) * (ip f) ((tn (orb (j / nM))) (orb (j % nM)))) = (ip f) ((tn (orb (i / nM))) (orb (i % nM))) * X2 i j * (ip f) ((tn (orb (j / nM))) (orb (j % nM))) -/ ring
  --> k : ℕ;  hk : k < 2
  --> ⊢ … = 2 / tau k * ((∑ i ∈ range (mm + 2), tv k i * x i) * ∑ i ∈ range (mm + 2), tv k i * x i)
  have : ∑ i ∈ range (mm+2), tv k i*x i = (∑ a ∈ range (tm k), tc k a*(d (tD k a) (tE k a)+d (tE k a) (tD k a)))/2 := by
    rw [sr_add (fun i => -∑ a ∈ range (tm k), tc k a*tp k a (i/nM)*tp k a (i%nM)*d (orb (i/nM)) (orb (i%nM))) (fun i => if i = k then ip f (tf i) else 0) (fun i h => by simp [tv, x, PF, h, hd, sum_mul]) (fun i h => by simp [tv, x, PF])]
    --> ⊢ (∑ i ∈ range mm, -∑ a ∈ range (tm k), tc k a * tp k a (i / nM) * tp k a (i % nM) * d (orb (i / nM)) (orb (i % nM)) + ∑ i ∈ range 2, if i = k then (ip f) (tf i) else 0) = …
    rw [sum_ite_eq', if_pos (mem_range.2 hk), sum_neg_distrib, sum_comm, tf, map_sum, neg_add_eq_sub, ← sum_sub_distrib, sum_div]
    --> ⊢ ∑ x ∈ range (tm k), ((ip f) (tc k x • (tn (gV («to» k + x))) (gV («to» k + x))) - ∑ x_1 ∈ range mm, tc k x * tp k x (x_1 / nM) * tp k x (x_1 % nM) * d (orb (x_1 / nM)) (orb (x_1 % nM))) = ∑ i ∈ range (tm k), tc k i * (d (tD k i) (tE k i) + d (tE k i) (tD k i)) / 2
    refine sr_c fun a _ => ?_
    --> a : ℕ;  x✝ : a < tm k
    --> ⊢ (ip f) (tc k a • (tn (gV («to» k + a))) (gV («to» k + a))) - ∑ x ∈ range mm, tc k a * tp k a (x / nM) * tp k a (x % nM) * d (orb (x / nM)) (orb (x % nM)) = tc k a * (d (tD k a) (tE k a) + d (tE k a) (tD k a)) / 2
    trans tc k a*(ip f (tn (gV («to» k+a)) (gV («to» k+a)))-ip f (tn (tP k a) (tP k a)))
    --> ⊢ … = tc k a * ((ip f) ((tn (gV («to» k + a))) (gV («to» k + a))) - (ip f) ((tn (tP k a)) (tP k a)))
    · rw [mul_sub, map_smul, mm, pair_sum, sum_comm]; congr 1
      --> ⊢ ∑ y ∈ range nM, ∑ x ∈ range nM, tc k a * tp k a ((x * nM + y) / nM) * tp k a ((x * nM + y) % nM) * d (orb ((x * nM + y) / nM)) (orb ((x * nM + y) % nM)) = tc k a * (ip f) ((tn (tP k a)) (tP k a))
      simp [tP, mul_sum, -Nat.mul_add_mod_self_right]
      --> ⊢ … = ∑ x ∈ range nM, ∑ i ∈ range nM, tc k a * (tp k a x * (tp k a i * (ip f) ((tn (orb i)) (orb x))))
      exact sr_c fun q h => sr_c fun p _ => by rw [dv h, md h, hd]; /-> q : ℕ;  h : q < nM;  p : ℕ;  x✝ : p < nM  ⊢ tc k a * tp k a p * tp k a q * (ip f) ((tn (orb p)) (orb q)) = tc k a * (tp k a q * (tp k a p * (ip f) ((tn (orb p)) (orb q)))) -/ ring
    --> ⊢ tc k a * ((ip f) ((tn (gV («to» k + a))) (gV («to» k + a))) - (ip f) ((tn (tP k a)) (tP k a))) = …
    · simp [hd, tD, tE]; /-> ⊢ … = tc k a * ((ip f) ((tn (gV («to» k + a))) (gV («to» k + a))) + (ip f) ((tn (gV («to» k + a))) (tP k a)) - ((ip f) ((tn (tP k a)) (gV («to» k + a))) + (ip f) ((tn (tP k a)) (tP k a))) + ((ip f) ((tn (gV («to» k + a))) (gV («to» k + a))) - (ip f) ((tn (gV («to» k + a))) (tP k a)) + ((ip f) ((tn (tP k a)) (gV («to» k + a))) - (ip f) ((tn (tP k a)) (tP k a))))) / 2 -/ ring
  rw [this]; /-> ⊢ … = 2 / tau k * ((∑ a ∈ range (tm k), tc k a * (d (tD k a) (tE k a) + d (tE k a) (tD k a))) / 2 * ((∑ a ∈ range (tm k), tc k a * (d (tD k a) (tE k a) + d (tE k a) (tD k a))) / 2)) -/ ring
lemma CS_eq {p} (h : p < nM) (j) : ip (orb p) (gV j) = CS p j := by
  rw [ip_c, ← orb_eq F _ h]; /-> ⊢ ∑ k ∈ range nP, Cm p k * (ip (gV j)) (gV k) = CS p j -/ exact sr_c fun k _ => by rw [ip_c]; /-> k : ℕ;  x✝ : k < nP  ⊢ Cm p k * (ip (gV k)) (gV j) = Cm p k * Sm k j -/ exact congrArg _ (law_g k j).z
lemma So_eq {p q} (h : p < nM) (k : q < nM) : ip (orb p) (orb q) = So p q := by
  rw [← orb_eq F _ k]; /-> ⊢ ∑ k ∈ range nP, Cm q k * (ip (orb p)) (gV k) = So p q -/ simp only [CS_eq F h, So]
lemma tG_eq (k a b) : ip (tE k a) (tE k b) = tG k a b := by
  have e {q} (h : q < nM) : ip (tE k a) (orb q) = tS k a q := by
    simp [tE, tP, tS, ip_c (gV _), CS_eq F h]; /-> ⊢ ∑ x ∈ range nM, tp k a x * (ip (orb x)) (orb q) = ∑ p ∈ range nM, tp k a p * So p q -/ exact sr_c fun p l => by rw [So_eq F l h]
  rw [show tE k b = _+_ from rfl, map_add, tG]; congr 1
  --> ⊢ (ip (tE k a)) (gV («to» k + b)) = Sm («to» k + a) («to» k + b) + ∑ p ∈ range nM, tp k a p * CS p («to» k + b)
  · simp [tE, tP]; /-> ⊢ (ip (gV («to» k + a))) (gV («to» k + b)) + ∑ x ∈ range nM, tp k a x * (ip (orb x)) (gV («to» k + b)) = … -/ exact congrArg₂ _ (law_g ..).z (sr_c fun p l => by rw [CS_eq F l])
  --> ⊢ (ip (tE k a)) (tP k b) = ∑ q ∈ range nM, tp k b q * tS k a q
  · simp [tP]; /-> ⊢ ∑ x ∈ range nM, tp k b x * (ip (tE k a)) (orb x) = ∑ q ∈ range nM, tp k b q * tS k a q -/ exact sr_c fun q h => by rw [e h]
omit F
def S4 (f : ℕ → ℕ → ℕ → ℕ → ℝ) := ∑ p ∈ range nM, ∑ q ∈ range nM, ∑ r ∈ range nM, ∑ s ∈ range nM, f p q r s
lemma S4a (f) : S4 f = S4 fun p q r s => f q p r s := sum_comm
lemma S4b (f) : S4 f = S4 fun p q r s => f p r q s := sr_c fun _ _ => sum_comm
lemma S4c (f) : S4 f = S4 fun p q r s => f p q s r := sr_c fun _ _ => sr_c fun _ _ => sum_comm
lemma S4_mm (A : ℕ → ℕ → ℝ) (f) (h : ∀ p < nM, ∀ q < nM, ∀ r < nM, ∀ s < nM, A (p*nM+q) (r*nM+s) = f p q r s) : ∑ i ∈ range mm, ∑ j ∈ range mm, A i j = S4 f := by
  simp only [mm, pair_sum]; /-> ⊢ ∑ p ∈ range nM, ∑ q ∈ range nM, ∑ p_1 ∈ range nM, ∑ q_1 ∈ range nM, A (p * nM + q) (p_1 * nM + q_1) = S4 f -/ exact sr_c fun p a => sr_c fun q b => sr_c fun r c => sr_c fun s d => h p a q b r c s d
lemma S4_add (f g) : S4 f+S4 g = S4 fun p q r s => f p q r s+g p q r s := by simp only [S4, sum_add_distrib]
lemma S4_sub (f g) : S4 f-S4 g = S4 fun p q r s => f p q r s-g p q r s := by simp only [S4, sum_sub_distrib]
lemma sos (F : Facts) (Ψ) : 0 ≤ X0*fp Ψ Ψ+∑ p ∈ range nM, ∑ q ∈ range nM, X1 p q*g1 Ψ (orb p) (orb q)+
    (∑ i ∈ range mm, ∑ j ∈ range mm, X2 i j*g2 Ψ (orb (i/nM)) (orb (i%nM)) (orb (j/nM)) (orb (j%nM)))/2 := by
  obtain ⟨a, b, c⟩ := F.2.2.2.2.2.2.1
  --> a : psd (mm + 1) fun i j => Ym 0 i j;  b : psd mm fun i j => Ym 1 i j;  c : psd mm fun i j => Ym 2 i j
  have A := cG0 Ψ _ _ (fun i => if i < mm then some (orb (i/nM), orb (i%nM)) else none) a
  --> A : 0 ≤ ∑ i ∈ range (mm + 1), ∑ j ∈ range (mm + 1), Ym 0 i j * KG Ψ (if i < mm then some (orb (i / nM), orb (i % nM)) else none) (if j < mm then some (orb (j / nM), orb (j % nM)) else none)
  have B := cG1 Ψ _ _ (fun i => (orb (i/nM), orb (i%nM))) b
  --> B : 0 ≤ ∑ i ∈ range mm, ∑ j ∈ range mm, Ym 1 i j * (fun i j => 3 * (ip i.1) j.1 * g1 Ψ i.2 j.2 - 2 * g2 Ψ i.2 j.1 j.2 i.1 - g2 Ψ i.2 j.1 i.1 j.2) (orb (i / nM), orb (i % nM)) (orb (j / nM), orb (j % nM))
  have C := cQ Ψ _ _ (fun i => (orb (i/nM), orb (i%nM))) c
  --> C : 0 ≤ ∑ i ∈ range mm, ∑ j ∈ range mm, Ym 2 i j * (fun i j => g2 Ψ j.1 j.2 i.1 i.2 + (4 * (ip i.1) j.1 * (ip i.2) j.2 - 2 * (ip i.1) j.2 * (ip i.2) j.1) * (fp Ψ) Ψ - 2 * (ip i.1) j.1 * g1 Ψ i.2 j.2 - 2 * (ip i.2) j.2 * g1 Ψ i.1 j.1 + (ip i.1) j.2 * g1 Ψ i.2 j.1 + (ip i.2) j.1 * g1 Ψ i.1 j.2) (orb (i / nM), orb (i % nM)) (orb (j / nM), orb (j % nM))
  obtain ⟨g, hg⟩ : ∃ g : ℕ → ℕ → ℝ, ∀ p q, g1 Ψ (orb p) (orb q) = g p q := ⟨_, fun _ _ => rfl⟩
  obtain ⟨G, hG⟩ : ∃ G : ℕ → ℕ → ℕ → ℕ → ℝ, ∀ p q r s, g2 Ψ (orb p) (orb q) (orb r) (orb s) = G p q r s := ⟨_, fun _ _ _ _ => rfl⟩
  have lt {p q} (a : p < nM) (b : q < nM) : p*nM+q < mm := by unfold mm; /-> ⊢ p * nM + q < nM * nM -/ nlinarith
  have S := @So_eq F
  --> S : ∀ {p q : ℕ}, p < nM → q < nM → (ip (orb p)) (orb q) = So p q
  simp only [sum_range_succ, sum_add_distrib, lt_irrefl, if_false] at A
  --> A : 0 ≤ ∑ x ∈ range mm, ∑ j ∈ range mm, Ym 0 x j * KG Ψ (if x < mm then some (orb (x / nM), orb (x % nM)) else none) … + ∑ x ∈ range mm, Ym 0 mm x * KG Ψ none (if x < mm then some (orb (x / nM), orb (x % nM)) else none) + (∑ x ∈ range mm, Ym 0 x mm * KG Ψ (if x < mm then some (orb (x / nM), orb (x % nM)) else none) none + Ym 0 mm mm * KG Ψ none none)
  rw [S4_mm _ (fun p q r s => Y4 0 p q r s*(So p r*g q s+G q r p s)) fun p a q b r c s d => by simp only [lt, dv, md, S, a, b, c, d, if_true, KG, hg, hG, Y4]] at A
  --> A : 0 ≤ (S4 fun p q r s => Y4 0 p q r s * (So p r * g q s + G q r p s)) + … + …
  rw [S4_mm _ (fun p q r s => Y4 1 p q r s*(3*So p r*g q s-2*G q r s p-G q r p s)) fun p a q b r c s d => by simp only [dv, md, S, a, b, c, d, hg, hG, Y4]] at B
  --> B : 0 ≤ S4 fun p q r s => Y4 1 p q r s * (3 * So p r * g q s - 2 * G q r s p - G q r p s)
  rw [S4_mm _ (fun p q r s => Y4 2 p q r s*(G r s p q+(4*So p r*So q s-2*So p s*So q r)*fp Ψ Ψ-2*So p r*g q s-2*So q s*g p r+So p s*g q r+So q r*g p s)) fun p a q b r c s d => by simp only [dv, md, S, a, b, c, d, hg, hG, Y4]] at C
  --> C : 0 ≤ S4 fun p q r s => Y4 2 p q r s * (G r s p q + (4 * So p r * So q s - 2 * So p s * So q r) * (fp Ψ) Ψ - 2 * So p r * g q s - 2 * So q s * g p r + So p s * g q r + So q r * g p s)
  rw [S4_mm _ (fun p q r s => X4 p q r s*G p q r s+X4 q p s r*G q p s r) fun p a q b r c s d => by simp only [X2, lt, dv, md, a, b, c, d, and_self, if_true, ← hG]; rw [g2_c]; ring, ← S4_add]
  --> ⊢ 0 ≤ … + ((S4 fun p q r s => X4 p q r s * G p q r s) + S4 fun p q r s => X4 q p s r * G q p s r) / 2
  have L (h : ℕ → ℕ → ℝ) {f : ℕ → ℝ} (e : ∀ p < nM, ∀ q < nM, f (p*nM+q) = h p q) : ∑ i ∈ range mm, f i = ∑ p ∈ range nM, ∑ q ∈ range nM, h p q := by
    rw [mm, pair_sum]; /-> ⊢ ∑ p ∈ range nM, ∑ q ∈ range nM, f (p * nM + q) = ∑ p ∈ range nM, ∑ q ∈ range nM, h p q -/ exact sr_c fun p a => sr_c fun q b => e p a q b
  rw [L (fun p q => Ym 0 (p*nM+q) mm*g p q) fun p a q b => by simp only [lt, dv, md, a, b, if_true, KG, hg, Ym, max_comm, min_comm],
    L (fun p q => Ym 0 mm (p*nM+q)*g p q) fun p a q b => by simp only [lt, dv, md, a, b, if_true, KG, hg, Ym, max_comm, min_comm], KG] at A
  --> A : 0 ≤ … + ∑ p ∈ range nM, ∑ q ∈ range nM, Ym 0 (p * nM + q) mm * g p q + (∑ p ∈ range nM, ∑ q ∈ range nM, Ym 0 mm (p * nM + q) * g p q + Ym 0 mm mm * (fp Ψ) Ψ)
  have e1 : S4 (fun p q r s => X4 q p s r*G q p s r) = S4 fun p q r s => X4 p q r s*G p q r s := by rw [S4a, S4c]
  have e2 : S4 (fun p q r s => X4 p q r s*G p q r s) = S4 (fun p q r s => (Y4 0 p q r s-Y4 1 p q r s)*G q r p s)-S4 (fun p q r s => 2*Y4 1 p q r s*G q r s p)+S4 (fun p q r s => Y4 2 p q r s*G r s p q) := by
    conv => enter [2,1,1]; rw [S4a, S4b]
    --> ⊢ … = ((S4 fun p q r s => (Y4 0 r p q s - Y4 1 r p q s) * G p q r s) - …) + …
    conv => enter [2,1,2]; rw [S4a, S4b, S4c]
    --> ⊢ … = (… - S4 fun p q r s => 2 * Y4 1 s p q r * G p q r s) + …
    conv => enter [2,2]; rw [S4b, S4a, S4c, S4b]
    --> ⊢ … = … + S4 fun p q r s => Y4 2 r s p q * G p q r s
    rw [S4_sub, S4_add]; congr 1; ext p q r s; rw [X4]; /-> p q r s : ℕ  ⊢ (Y4 0 r p q s - 2 * Y4 1 s p q r - Y4 1 r p q s + Y4 2 r s p q) * G p q r s = … - 2 * Y4 1 s p q r * G p q r s + Y4 2 r s p q * G p q r s -/ ring
  have e3 : ∑ p ∈ range nM, ∑ q ∈ range nM, X1 p q*g p q = ∑ p ∈ range nM, ∑ q ∈ range nM, Ym 0 mm (p*nM+q)*g p q+∑ p ∈ range nM, ∑ q ∈ range nM, Ym 0 (p*nM+q) mm*g p q+
      (S4 (fun p q r s => So p r*(Y4 0 p q r s+3*Y4 1 p q r s-2*Y4 2 p q r s)*g q s)-S4 (fun p q r s => 2*So q s*Y4 2 p q r s*g p r)+S4 (fun p q r s => So p s*Y4 2 p q r s*g q r)+S4 (fun p q r s => So q r*Y4 2 p q r s*g p s)) := by
    conv_lhs => simp only [X1, add_mul, sum_add_distrib, sum_mul]
    --> ⊢ ∑ x ∈ range nM, ∑ x_1 ∈ range nM, Ym 0 mm (x * nM + x_1) * g x x_1 + ∑ x ∈ range nM, ∑ x_1 ∈ range nM, Ym 0 (x * nM + x_1) mm * g x x_1 + ∑ x ∈ range nM, ∑ x_1 ∈ range nM, ∑ x_2 ∈ range nM, ∑ i ∈ range nM, So x_2 i * (Y4 0 x_2 x i x_1 + 3 * Y4 1 x_2 x i x_1 - 2 * Y4 2 x_2 x i x_1 - 2 * Y4 2 x x_2 x_1 i + Y4 2 x_2 x x_1 i + Y4 2 x x_2 i x_1) * g x x_1 = …
    congr 1
    conv => enter [2,1,1,2]; rw [S4a, S4c]
    --> ⊢ … = ((… - S4 fun p q r s => 2 * So p r * Y4 2 q p s r * g q s) + …) + …
    conv => enter [2,1,2]; rw [S4c]
    --> ⊢ … = (… + S4 fun p q r s => So p r * Y4 2 p q s r * g q s) + …
    conv => enter [2,2]; rw [S4a]
    --> ⊢ … = … + S4 fun p q r s => So p r * Y4 2 q p r s * g q s
    rw [S4_sub, S4_add, S4_add, S4a, S4c, S4b]; unfold S4; congr! 4; ring
  have e4 : X0*fp Ψ Ψ = Ym 0 mm mm*fp Ψ Ψ+S4 fun p q r s => Y4 2 p q r s*(4*So p r*So q s-2*So p s*So q r)*fp Ψ Ψ := by simp only [X0, add_mul, sum_mul, S4]
  simp only [hg]; rw [e1, add_self_div_two, e2, e3, e4]
  refine (add_nonneg A (add_nonneg B C)).trans_eq ?_
  rw [← sub_eq_zero]; rw [show ∀ a b c d e f g h i : ℝ, a+b+(c+d)+e-(d+f+(c+b+g)+i) = a+e-(f+g+i) by intros; /-> a✝ b✝ c✝ d✝ e✝ f✝ g✝ h✝ i✝ : ℝ  ⊢ a✝ + b✝ + (c✝ + d✝) + e✝ - (d✝ + f✝ + (c✝ + b✝ + g✝) + i✝) = a✝ + e✝ - (f✝ + g✝ + i✝) -/ ring]
  swap; /-> ⊢ ℝ -/ exact 0
  simp only [S4_add, S4_sub]; exact sum_eq_zero fun _ _ => sum_eq_zero fun _ _ => sum_eq_zero fun _ _ => sum_eq_zero fun _ _ => by ring
end

def stp (C : ℕ → ℕ → ℝ) (k : ℕ) (u : ℕ → ℕ → ℝ) (i j : ℕ) : ℝ :=
  if k < j ∧ i ≤ k then u i j - (if j < k then 0 else ∑ i ∈ range (j+1), C k i*u i j)/(if k < k then 0 else ∑ i ∈ range (k+1), C k i*u i k)*u i k else u i j
def PD (C : ℕ → ℕ → ℝ) := ∀ x : ℕ → ℝ, 0.000001*∑ i ∈ range 6, x i^2 ≤ ∑ i ∈ range 6, ∑ j ∈ range 6, x i*C i j*x j
structure GI (C u : ℕ → ℕ → ℝ) (k : ℕ) : Prop where
  d : ∀ i, u i i = 1
  t : ∀ i j, j < i → u i j = 0
  o : ∀ m < k, ∀ j < 6, m < j → ∑ i ∈ range 6, C m i*u i j = 0
section
variable {C u : ℕ → ℕ → ℝ} {k : ℕ}
lemma GI.s (h : GI C u k) (f : ℕ → ℝ) {j} (hj : j < 6) : ∑ i ∈ range (j+1), f i*u i j = ∑ i ∈ range 6, f i*u i j :=
  sum_subset (range_mono hj) fun i _ k => by rw [h.t i j (by simpa using k), mul_zero]
lemma GI.q (h : GI C u k) {a b} (ak : a ≤ k) (ab : a ≤ b) (hb : b < 6) : ∑ i ∈ range 6, ∑ j ∈ range 6, u i a*C i j*u j b = ∑ j ∈ range 6, C a j*u j b := by
  simp only [mul_assoc, ← mul_sum]
  --> ⊢ ∑ x ∈ range 6, u x a * ∑ i ∈ range 6, C x i * u i b = ∑ j ∈ range 6, C a j * u j b
  rw [sum_eq_single_of_mem a (by simp; omega), h.d, one_mul]
  --> ⊢ ∀ b_1 ∈ range 6, b_1 ≠ a → u b_1 a * ∑ i ∈ range 6, C b_1 i * u i b = 0
  intro i _ n; rcases n.lt_or_gt with l | l
  --> i : ℕ;  a✝ : i ∈ range 6;  n : i ≠ a;  l : i < a  ⊢ u i a * ∑ i_1 ∈ range 6, C i i_1 * u i_1 b = 0
  · rw [h.o i (by omega) b hb (by omega), mul_zero]
  --> i : ℕ;  a✝ : i ∈ range 6;  n : i ≠ a;  l : a < i  ⊢ u i a * ∑ i_1 ∈ range 6, C i i_1 * u i_1 b = 0
  · rw [h.t _ _ l, zero_mul]
lemma GI.p (h : GI C u k) (P : PD C) {a} (ak : a ≤ k) (ha : a < 6) : 0 < ∑ j ∈ range 6, C a j*u j a := by
  rw [← h.q ak le_rfl ha]
  --> ⊢ 0 < ∑ i ∈ range 6, ∑ j ∈ range 6, u i a * C i j * u j a
  exact lt_of_lt_of_le (mul_pos (by norm_num) (sum_pos' (fun _ _ => sq_nonneg _) ⟨a, by simpa, by simp [h.d]⟩)) (P _)
lemma GI.step (h : GI C u k) (P : PD C) : GI C (stp C k u) (k+1) := by
  refine ⟨fun i => by rw [stp, if_neg (by omega), h.d], fun i j l => by rw [stp, if_neg (by omega), h.t _ _ l], fun m hm j hj l => ?_⟩
  --> m : ℕ;  hm : m < k + 1;  j : ℕ;  hj : j < 6;  l : m < j  ⊢ ∑ i ∈ range 6, C m i * stp C k u i j = 0
  by_cases c : k < j
  swap
  --> c : ¬k < j
  · simp only [stp, c, false_and, if_false]; /-> ⊢ ∑ x ∈ range 6, C m x * u x j = 0 -/ exact h.o m (by omega) j hj l
  --> c : k < j
  have e (i) : stp C k u i j = u i j-u i k*((∑ i ∈ range 6, C k i*u i j)/∑ i ∈ range 6, C k i*u i k) := by
    simp only [stp, c, c.not_gt, lt_irrefl, if_false, true_and, h.s _ hj, h.s _ (c.trans hj)]
    --> ⊢ (if i ≤ k then u i j - … * u i k else u i j) = u i j - u i k * ((∑ i ∈ range 6, C k i * u i j) / ∑ i ∈ range 6, C k i * u i k)
    split_ifs with z; ring; /-> z : ¬i ≤ k  ⊢ u i j = u i j - u i k * ((∑ i ∈ range 6, C k i * u i j) / ∑ i ∈ range 6, C k i * u i k) -/ simp [h.t i k (by omega)]
  simp only [e, mul_sub, sum_sub_distrib, ← mul_assoc, ← sum_mul]
  --> ⊢ ∑ x ∈ range 6, C m x * u x j - (∑ i ∈ range 6, C m i * u i k) * ((∑ i ∈ range 6, C k i * u i j) / ∑ i ∈ range 6, C k i * u i k) = 0
  obtain z | rfl := Nat.lt_succ_iff_lt_or_eq.1 hm
  --> z : m < k
  · simp [h.o m z j hj l, h.o m z k (by omega) z]
  --> h : GI C u m;  hm : m < m + 1;  c : m < j
  --> e : ∀ (i : ℕ), stp C m u i j = u i j - u i m * ((∑ i ∈ range 6, C m i * u i j) / ∑ i ∈ range 6, C m i * u i m)
  --> ⊢ ∑ x ∈ range 6, C m x * u x j - (∑ i ∈ range 6, C m i * u i m) * ((∑ i ∈ range 6, C m i * u i j) / ∑ i ∈ range 6, C m i * u i m) = 0
  · rw [mul_div_cancel₀ _ (h.p P le_rfl (by omega)).ne', sub_self]
end
def u5 (C : ℕ → ℕ → ℝ) := stp C 4 (stp C 3 (stp C 2 (stp C 1 (stp C 0 fun i j => if i = j then 1 else 0))))
lemma u5_GI {C} (P : PD C) : GI C (u5 C) 5 :=
  ((((GI.step (k := 0) ⟨by simp, fun i j h => if_neg h.ne', by simp⟩ P).step P).step P).step P).step P
def el2 (v mu : ℕ → ℝ) (A B : ℕ → ℕ → ℝ) (a b : ℕ → ℝ) (u : ℕ → ℕ → ℝ) : ℝ :=
  let m i := ∑ j ∈ range 6, u i j*mu j
  let s i := ∑ j ∈ range 6, Numerics.sq (u i j)*v j
  let w (A : ℕ → ℕ → ℝ) k j := ∑ i ∈ range (j+1), A k i*u i j
  (∑ k ∈ range 6, (3*∑ j ∈ range 6, w A k j*w B k j*v j+2*(∑ j ∈ range 6, w A k j*mu j-a k) * (∑ j ∈ range 6, w B k j*mu j-b k))) +
  ∑ i ∈ range 6, (∑ k ∈ range i, cb (∑ j ∈ range 6, Numerics.sq (u i j-u k j)*v j) (m i-m k)-(2*cb (s i) (m i+5.286)+4*cb (s i) (m i-2.643)))+(8/7.929-eup)
def el1 (A B : ℕ → ℕ → ℝ) (a b : ℕ → ℝ) (u : ℕ → ℕ → ℝ) : ℝ :=
  let v j := 1/∑ i ∈ range (j+1), (A j i+B j i)*u i j
  let be j := ∑ i ∈ range (j+1), (a i+b i)*u i j
  rexp (∑ j ∈ range 6, be j*(be j*v j)) * (∏ j ∈ range 6, p32 (π*v j))*el2 v (fun j => be j*v j) A B a b u
lemma elem_eq (a b p) : elem a b p = el1 (eA a) (fun i j => eA b (pinv p i) (pinv p j)) (eb a) (fun i => eb b (pinv p i)) (u5 fun i j => eA a i j+eA b (pinv p i) (pinv p j)) := rfl
lemma law_pi (n) (v w : Fin n → ℝ) (c : Fin n → Space) (h : ∀ j, 0 < v j) :
    Law (fun y : Fin n → Space => ∏ j, ga (v j)⁻¹ (c j) (y j)) (fun y => ∑ j, w j•y j) (∏ j, p32 (π*v j)) (∑ j, w j^2*v j) (∑ j, w j•c j) := by
  induction n with
  | zero =>
    --> v w : Fin 0 → ℝ;  c : Fin 0 → Space;  h : ∀ (j : Fin 0), 0 < v j
    refine ⟨by simp, by fun_prop, by fun_prop, ?_, by simp, ?_⟩ <;> rw [Measure.volume_pi_eq_dirac] <;> simp [kk, ga, p32]
  | succ n ih =>
    --> ih : ∀ (v w : Fin n → ℝ) (c : Fin n → Space), (∀ (j : Fin n), 0 < v j) → Law (fun y => ∏ j, ga (v j)⁻¹ (c j) (y j)) (fun y => ∑ j, w j • y j) (∏ j, p32 (π * v j)) (∑ j, w j ^ 2 * v j) (∑ j, w j • c j)
    --> v w : Fin (n + 1) → ℝ;  c : Fin (n + 1) → Space;  h : ∀ (j : Fin (n + 1)), 0 < v j
    have := (((law_ga (inv_pos.2 (h 0)) (c 0)).smul (w 0)).add (ih (v ·.succ) (w ·.succ) (c ·.succ) fun _ => h _)).comp _ (volume_preserving_piFinSuccAbove (fun _ : Fin (n+1) => Space) 0)
    simpa [Fin.sum_univ_succ, Fin.prod_univ_succ, Fin.tail] using this
instance : (volume : Measure X6).IsAddHaarMeasure := Measure.pi.isAddHaarMeasure _
lemma shear (u : Matrix (Fin 6) (Fin 6) ℝ) (h : u.det = 1) : ∃ e : X6 ≃ᵐ X6, MeasurePreserving e ∧ ∀ y i, e y i = ∑ j, u i j•y j := by
  let f : (Fin 3 → Fin 6 → ℝ) ≃ₗ[ℝ] X6 := ⟨⟨⟨fun x i => WithLp.toLp 2 (x · i), fun _ _ => rfl⟩, fun _ _ => rfl⟩, fun x k i => x i k, fun _ => rfl, fun _ => rfl⟩
  let L : X6 →ₗ[ℝ] X6 := f.toLinearMap ∘ₗ (LinearMap.pi fun k : Fin 3 => (Matrix.toLin' u).comp (LinearMap.proj k)) ∘ₗ f.symm.toLinearMap
  have d : L.det = 1 := by rw [LinearMap.det_conj, LinearMap.det_pi]; /-> ⊢ ∏ i, LinearMap.det (Matrix.toLin' u) = 1 -/ simp [h]
  refine ⟨(L.equivOfDetNeZero (by simp [d])).toContinuousLinearEquiv.toHomeomorph.toMeasurableEquiv, ⟨MeasurableEquiv.measurable _, ?_⟩, fun y i => ?_⟩
  --> ⊢ Measure.map (⇑(L.equivOfDetNeZero ⋯).toContinuousLinearEquiv.toHomeomorph.toMeasurableEquiv) volume = volume
  · exact (Measure.map_linearMap_addHaar_eq_smul_addHaar volume (f := L) (by simp [d])).trans (by simp [d])
  --> y : X6;  i : Fin 6
  --> ⊢ (L.equivOfDetNeZero ⋯).toContinuousLinearEquiv.toHomeomorph.toMeasurableEquiv y i = ∑ j, u i j • y j
  · ext k; change ∑ j, u i j*y j k = _; /-> k : Fin 3  ⊢ ∑ j, u i j * (y j).ofLp k = (∑ j, u i j • y j).ofLp k -/ simp
def QQ (A : ℕ → ℕ → ℝ) (b : ℕ → ℝ) (x : X6) : ℝ := 2*∑ i : Fin 6, b i*x i 2-∑ k, ∑ i : Fin 6, ∑ j : Fin 6, x i k*A i j*x j k
def Sy (A : ℕ → ℕ → ℝ) := ∀ i < 6, ∀ j < 6, A i j = A j i
lemma PD.f {A} (h : PD A) (x : Fin 6 → ℝ) : 0.000001*∑ i, x i^2 ≤ ∑ i : Fin 6, ∑ j : Fin 6, x i*A i j*x j := by
  simpa [sum_range] using h fun i => if h : i < 6 then x ⟨i,h⟩ else 0
lemma law6 {C u} (h : GI C u 5) (P : PD C) (S : Sy C) (b v mu : ℕ → ℝ) (hv : ∀ j : Fin 6, v j = 1/∑ i ∈ range 6, C j i*u i j) (hm : ∀ j : Fin 6, mu j = (∑ i ∈ range 6, b i*u i j)*v j) (w : Fin 6 → ℝ) :
    Law (fun x => rexp (QQ C b x)) (fun x => ∑ i, w i•x i) (rexp (∑ j : Fin 6, (∑ i ∈ range 6, b i*u i j)*mu j)*∏ j : Fin 6, p32 (π*v j)) (∑ j : Fin 6, (∑ i, w i*u i j)^2*v j) ((∑ j : Fin 6, (∑ i, w i*u i j)*mu j)•ee 2) := by
  have p (j : Fin 6) : 0 < v j := by rw [hv]; /-> ⊢ 0 < 1 / ∑ i ∈ range 6, C (↑j) i * u i ↑j -/ exact one_div_pos.2 (h.p P (by omega) j.2)
  obtain ⟨e, me, he⟩ := shear (.of fun i j => u i j) (by rw [Matrix.det_of_upperTriangular (M := .of fun i j : Fin 6 => u i j) fun i j l => h.t _ _ l]; /-> ⊢ ∏ i, Matrix.of (fun i j => u ↑i ↑j) i i = 1 -/ simp [h.d])
  --> e : X6 ≃ᵐ X6;  me : MeasurePreserving (⇑e) volume volume
  --> he : ∀ (y : X6) (i : Fin 6), e y i = ∑ j, Matrix.of (fun i j => u ↑i ↑j) i j • y j
  have o (a c : Fin 6) : ∑ i ∈ range 6, ∑ j ∈ range 6, u i a*C i j*u j c = if a = c then (v a)⁻¹ else 0 := by
    obtain l | rfl | l := lt_trichotomy a c
    --> l : a < c
    · rw [h.q (by omega) l.le c.2, h.o _ (by omega) _ c.2 l, if_neg l.ne]
    --> ⊢ ∑ i ∈ range 6, ∑ j ∈ range 6, u i ↑a * C i j * u j ↑a = if a = a then (v ↑a)⁻¹ else 0
    · rw [h.q (by omega) le_rfl a.2]; /-> ⊢ ∑ j ∈ range 6, C (↑a) j * u j ↑a = if a = a then (v ↑a)⁻¹ else 0 -/ simp [hv]
    --> l : c < a
    · rw [if_neg l.ne', ← h.o c (by omega) a a.2 l, ← h.q (by omega) l.le a.2, sum_comm]
      --> ⊢ ∑ y ∈ range 6, ∑ x ∈ range 6, u x ↑a * C x y * u y ↑c = ∑ i ∈ range 6, ∑ j ∈ range 6, u i ↑c * C i j * u j ↑a
      congr! 2 with i hi j hj; rw [S i (mem_range.1 hi) j (mem_range.1 hj)]; /-> i : ℕ;  hi : i ∈ range 6;  j : ℕ;  hj : j ∈ range 6  ⊢ u j ↑a * C j i * u i ↑c = u i ↑c * C j i * u j ↑a -/ ring
  have q (y : Fin 6 → ℝ) : ∑ i : Fin 6, ∑ j : Fin 6, (∑ a : Fin 6, u i a*y a)*C i j*(∑ a : Fin 6, u j a*y a) = ∑ a : Fin 6, y a*y a*(v a)⁻¹ := by
    trans ∑ a, ∑ c, y a*y c*∑ i ∈ range 6, ∑ j ∈ range 6, u i a*C i j*u j c
    --> ⊢ … = ∑ a, ∑ c, y a * y c * ∑ i ∈ range 6, ∑ j ∈ range 6, u i ↑a * C i j * u j ↑c
    · simp only [sum_range, Fin.sum_univ_six]; ring
    --> ⊢ ∑ a, ∑ c, y a * y c * ∑ i ∈ range 6, ∑ j ∈ range 6, u i ↑a * C i j * u j ↑c = ∑ a, y a * y a * (v ↑a)⁻¹
    · simp [o]
  convert! ((law_pi 6 (v ·) (fun j => ∑ i, w i*u i j) (mu ·•ee 2) p).mul (exp_pos (∑ j : Fin 6, (∑ i ∈ range 6, b i*u i j)*mu j)).le).comp e.symm me.symm using 1
  --> ⊢ (fun x => rexp (QQ C b x)) = fun x => … * ∏ j, ga (v ↑j)⁻¹ (mu ↑j • ee 2) (e.symm x j)
  · ext x; obtain ⟨y, rfl⟩ := e.surjective x
    --> y : X6  ⊢ rexp (QQ C b (e y)) = … * ∏ j, ga (v ↑j)⁻¹ (mu ↑j • ee 2) (e.symm (e y) j)
    simp only [e.symm_apply_apply, ga, ← exp_sum, ← exp_add, QQ]; congr 1
    --> ⊢ 2 * ∑ x, b ↑x * (e y x).ofLp 2 - ∑ x, ∑ x_1, ∑ x_2, (e y x_1).ofLp x * C ↑x_1 ↑x_2 * (e y x_2).ofLp x = ∑ j, … + ∑ x, -((v ↑x)⁻¹ * ‖y x - mu ↑x • ee 2‖ ^ 2)
    have r (i k) : e y i k = ∑ j : Fin 6, u i j*y j k := by simp [he]
    simp only [r, q]; simp only [mul_sum]; rw [sum_comm, sum_comm (s := (univ : Finset (Fin 3))), ← sum_sub_distrib, ← sum_add_distrib]
    --> ⊢ ∑ x, (∑ x_1, 2 * (b ↑x_1 * (u ↑x_1 ↑x * (y x).ofLp 2)) - ∑ x_1, (y x).ofLp x_1 * (y x).ofLp x_1 * (v ↑x)⁻¹) = ∑ x, ((∑ i ∈ range 6, b i * u i ↑x) * mu ↑x + …)
    congr! 1 with j; have := p j
    --> j : Fin 6;  a✝ : j ∈ univ;  this : 0 < v ↑j
    --> ⊢ ∑ x, 2 * (b ↑x * (u ↑x ↑j * (y j).ofLp 2)) - ∑ x, (y j).ofLp x * (y j).ofLp x * (v ↑j)⁻¹ = (∑ i ∈ range 6, b i * u i ↑j) * mu ↑j + -((v ↑j)⁻¹ * ‖y j - mu ↑j • ee 2‖ ^ 2)
    simp [nsq, Fin.sum_univ_three, hm, sum_range, Fin.sum_univ_six]; field_simp; ring
  --> ⊢ (fun x => ∑ i, w i • x i) = fun x => ∑ j, (∑ i, w i * u ↑i ↑j) • e.symm x j
  · funext x; obtain ⟨y, rfl⟩ := e.surjective x
    --> y : X6  ⊢ ∑ i, w i • e y i = ∑ j, (∑ i, w i * u ↑i ↑j) • e.symm (e y) j
    simp only [e.symm_apply_apply, he, smul_sum, sum_smul, mul_smul]; /-> ⊢ ∑ x, ∑ x_1, w x • Matrix.of (fun i j => u ↑i ↑j) x x_1 • y x_1 = ∑ x, ∑ x_1, w x_1 • u ↑x_1 ↑x • y x -/ exact sum_comm
  --> ⊢ (∑ j, (∑ i, w i * u ↑i ↑j) * mu ↑j) • ee 2 = ∑ j, (∑ i, w i * u ↑i ↑j) • mu ↑j • ee 2
  · simp only [sum_smul (x := ee 2), mul_smul]
abbrev S6 := 𝓢(X6, ℝ)
@[fun_prop] lemma tg_c (i : Fin 6) (k) : (fun x : X6 => x i k).HasTemperateGrowth :=
  ((EuclideanSpace.proj k : Space →L[ℝ] ℝ).comp (ContinuousLinearMap.proj i : X6 →L[ℝ] Space)).hasTemperateGrowth
lemma exS {A} (h : PD A) (b) : ∃ f : S6, ∀ x, f x = rexp (QQ A b x) := by
  refine ⟨sexp (QQ A b) (by unfold QQ; fun_prop) ⟨∑ i : Fin 6, 1000000*(2*b i^2+1), fun x => ?_⟩, fun _ => rfl⟩
  --> x : X6  ⊢ QQ A b x ≤ ∑ i, 1000000 * (2 * b ↑i ^ 2 + 1) - ‖x‖
  have a := sum_le_sum (s := univ) fun k _ => h.f (x · k)
  --> a : ∑ i, 1e-6 * ∑ i_1, (x i_1).ofLp i ^ 2 ≤ ∑ i, ∑ i_1, ∑ j, (x i_1).ofLp i * A ↑i_1 ↑j * (x j).ofLp i
  have c : ‖x‖ ≤ ∑ i, ‖x i‖ := (pi_norm_le_iff_of_nonneg (by positivity)).2 fun i => single_le_sum (f := (‖x ·‖)) (by simp) (mem_univ i)
  rw [← mul_sum, sum_comm] at a
  --> a : 1e-6 * ∑ y, ∑ x_1, (x y).ofLp x_1 ^ 2 ≤ ∑ i, ∑ i_1, ∑ j, (x i_1).ofLp i * A ↑i_1 ↑j * (x j).ofLp i
  have d : ∑ i : Fin 6, (2*(b i*x i 2)+‖x i‖) ≤ ∑ i : Fin 6, (1000000*(2*b i^2+1)+0.000001*∑ k, x i k^2) := sum_le_sum fun i _ => by
    --> i : Fin 6;  x✝ : i ∈ univ
    --> ⊢ 2 * (b ↑i * (x i).ofLp 2) + ‖x i‖ ≤ 1000000 * (2 * b ↑i ^ 2 + 1) + 1e-6 * ∑ k, (x i).ofLp k ^ 2
    rw [Fin.sum_univ_three]; norm_num; /-> ⊢ 2 * (b ↑i * (x i).ofLp 2) + ‖x i‖ ≤ 1000000 * (2 * b ↑i ^ 2 + 1) + 1 / 1000000 * ((x i).ofLp 0 ^ 2 + (x i).ofLp 1 ^ 2 + (x i).ofLp 2 ^ 2) -/ linarith [nsq (x i), sq_nonneg (x i 0), sq_nonneg (x i 1), sq_nonneg (x i 2-2000000*b i), sq_nonneg (‖x i‖-1000000)]
  simp only [sum_add_distrib, ← mul_sum _ _ (2:ℝ), ← mul_sum _ _ (0.000001:ℝ)] at d; unfold QQ; /-> d : 2 * ∑ i, b ↑i * (x i).ofLp 2 + ∑ x_1, ‖x x_1‖ ≤ ∑ x, 1000000 * (2 * b ↑x ^ 2 + 1) + 1e-6 * ∑ i, ∑ x_1, (x i).ofLp x_1 ^ 2  ⊢ 2 * ∑ i, b ↑i * (x i).ofLp 2 - ∑ k, ∑ i, ∑ j, (x i).ofLp k * A ↑i ↑j * (x j).ofLp k ≤ … -/ linarith
abbrev e6 (i : Fin 6) (k : Fin 3) : X6 := Pi.single i (ee k)
lemma dQ {A b} (S : Sy A) {f : S6} (h : ∀ x, f x = rexp (QQ A b x)) (i k x) : dS (e6 i k) f x = f x*(-2*(∑ j : Fin 6, A i j•x j-b i•ee 2 : Space) k) := by
  refine dS_line _ _ _ 0 _ (-A i i) fun t => ?_
  --> t : ℝ
  --> ⊢ f (x + t • e6 i k) = f x * rexp (t * (-2 * (∑ j, A ↑i ↑j • x j - b ↑i • ee 2).ofLp k) + t ^ 2 * -A ↑i ↑i)
  rw [h, h, ← exp_add]; congr 1
  --> ⊢ QQ A b (x + t • e6 i k) = QQ A b x + (t * (-2 * (∑ j, A ↑i ↑j • x j - b ↑i • ee 2).ofLp k) + t ^ 2 * -A ↑i ↑i)
  have e (j l) : (x+t•e6 i k) j l = x j l+if l = k then if j = i then t else 0 else 0 := by by_cases z : j = i <;> simp [z]
  have s (j : Fin 6) := S j j.2 i i.2
  --> s : ∀ (j : Fin 6), A ↑j ↑i = A ↑i ↑j
  simp only [QQ, e]; simp [mul_add, add_mul, sum_add_distrib, s, eq_comm (a := k)]; simp only [Fin.sum_univ_six]; split_ifs <;> ring
def den (E : ℝ) (f g : S6) (x : X6) := (∑ i, ∑ k, dS (e6 i k) f x*dS (e6 i k) g x)/2+((molecule 6 3 nuclei).potential x-E) * (f x*g x)
lemma el_hi {A B a b} (P : PD A) (P' : PD B) (S : Sy A) (S' : Sy B) {f g : S6} (hf : ∀ x, f x = rexp (QQ A a x)) (hg : ∀ x, g x = rexp (QQ B b x)) :
    HI (den eup f g) (el1 A B a b (u5 fun i j => A i j+B i j)) := by
  have PC : PD fun i j => A i j+B i j := fun x => by
    --> x : ℕ → ℝ
    --> ⊢ 1e-6 * ∑ i ∈ range 6, x i ^ 2 ≤ ∑ i ∈ range 6, ∑ j ∈ range 6, x i * (fun i j => A i j + B i j) i j * x j
    simp only [mul_add, add_mul, sum_add_distrib]; /-> ⊢ 1e-6 * ∑ i ∈ range 6, x i ^ 2 ≤ ∑ x_1 ∈ range 6, ∑ x_2 ∈ range 6, x x_1 * A x_1 x_2 * x x_2 + ∑ x_1 ∈ range 6, ∑ x_2 ∈ range 6, x x_1 * B x_1 x_2 * x x_2 -/ linarith [P x, P' x, show 0 ≤ ∑ i ∈ range 6, x i^2 by positivity]
  have h := u5_GI PC
  --> h : GI (fun i j => A i j + B i j) (u5 fun i j => A i j + B i j) 5
  generalize u5 _ = u at h ⊢
  --> u : ℕ → ℕ → ℝ;  h : GI (fun i j => A i j + B i j) u 5  ⊢ HI (den eup f g) (el1 A B a b u)
  have hs (f) (j : Fin 6) := h.s f j.2
  --> hs : ∀ (f : ℕ → ℝ) (j : Fin 6), ∑ i ∈ range (↑j + 1), f i * u i ↑j = ∑ i ∈ range 6, f i * u i ↑j
  obtain ⟨v, hv⟩ : ∃ v : ℕ → ℝ, ∀ j, 1/∑ i ∈ range (j+1), (A j i+B j i)*u i j = v j := ⟨_, fun _ => rfl⟩
  obtain ⟨mu, hm⟩ : ∃ mu : ℕ → ℝ, ∀ j, (∑ i ∈ range (j+1), (a i+b i)*u i j)*v j = mu j := ⟨_, fun _ => rfl⟩
  have p (j : Fin 6) : 0 < v j := by rw [← hv, hs]; /-> ⊢ 0 < 1 / ∑ i ∈ range 6, (A (↑j) i + B (↑j) i) * u i ↑j -/ exact one_div_pos.2 (h.p PC (by omega) j.2)
  have L := law6 h PC (fun i a j b => by simp only [S i a j b, S' i a j b]) (fun i => a i+b i) v mu (fun j => by rw [← hv, hs]) (fun j => by rw [← hm, hs])
  --> L : ∀ (w : Fin 6 → ℝ), Law (fun x => rexp (QQ (fun i j => A i j + B i j) (fun i => a i + b i) x)) (fun x => ∑ i, w i • x i) (rexp (∑ j, (∑ i ∈ range 6, (a i + b i) * u i ↑j) * mu ↑j) * ∏ j, p32 (π * v ↑j)) (∑ j, (∑ i, w i * u ↑i ↑j) ^ 2 * v ↑j) ((∑ j, (∑ i, w i * u ↑i ↑j) * mu ↑j) • ee 2)
  have e (x) : rexp (QQ (fun i j => A i j+B i j) (fun i => a i+b i) x) = f x*g x := by
    rw [hf, hg, ← exp_add]; congr 1; simp only [QQ, mul_add, add_mul, sum_add_distrib]; ring
  simp only [e] at L
  --> L : ∀ (w : Fin 6 → ℝ), Law (fun x => f x * g x) (fun x => ∑ i, w i • x i) … … …
  simp only [el1, hv, hm]; rw [sum_range, prod_range]; simp only [hs]
  --> ⊢ HI (den eup f g) ((rexp (∑ x, (∑ i ∈ range 6, (a i + b i) * u i ↑x) * mu ↑x) * ∏ i, p32 (π * v ↑i)) * el2 (fun j => v j) (fun j => mu j) A B a b u)
  generalize rexp _*∏ j : Fin 6, p32 (π*v j) = Z at L ⊢
  --> Z : ℝ;  L : ∀ (w : Fin 6 → ℝ), Law (fun x => f x * g x) (fun x => ∑ i, w i • x i) Z … …
  --> ⊢ HI (den eup f g) (Z * el2 (fun j => v j) (fun j => mu j) A B a b u)
  have nn (a b : ℝ) : ‖a•ee 2-b•ee 2‖^2 = (a-b)^2 := by simp [nsq]
  have M (w : Fin 6 → ℝ) (c : ℝ) := have I : Integrable fun x => f x*g x*‖∑ i, w i•x i-c•ee 2‖^2 := S_I3 f g (by simp [nsq]; /-> w : Fin 6 → ℝ;  c : ℝ  ⊢ Function.HasTemperateGrowth fun x => (∑ x_1, w x_1 * (x x_1).ofLp 0) ^ 2 + (∑ x_1, w x_1 * (x x_1).ofLp 1) ^ 2 + (∑ x_1, w x_1 * (x x_1).ofLp 2 - c) ^ 2 -/ fun_prop)
    (HI.of I).cg (fun _ => rfl) ((L w).mom _ I).symm
  --> M : ∀ (w : Fin 6 → ℝ) (c : ℝ), HI (fun x => f x * g x * ‖∑ i, w i • x i - c • ee 2‖ ^ 2) (Z * (3 / 2 * ∑ j, (∑ i, w i * u ↑i ↑j) ^ 2 * v ↑j + ‖(∑ j, (∑ i, w i * u ↑i ↑j) * mu ↑j) • ee 2 - c • ee 2‖ ^ 2))
  have K (k : Fin 6) := ((M (fun j => A k j+B k j) (a k+b k)).sub (M (A k ·) (a k))).sub (M (B k ·) (b k))
  have Co (w : Fin 6 → ℝ) (j : Fin 6) (z : ∑ i, w i*u i j ≠ 0) (c : ℝ) := (L w).coul (sum_pos' (fun j _ => by have := p j; positivity) ⟨j, mem_univ _, by have := p j; positivity⟩) (c•ee 2)
  --> Co : ∀ (w : Fin 6 → ℝ) (j : Fin 6), ∑ i, w i * u ↑i ↑j ≠ 0 → ∀ (c : ℝ), HI (fun x => f x * g x / ‖∑ i, w i • x i - c • ee 2‖) (Z * (bo (‖(∑ j, (∑ i, w i * u ↑i ↑j) * mu ↑j) • ee 2 - c • ee 2‖ ^ 2 / ∑ j, (∑ i, w i * u ↑i ↑j) ^ 2 * v ↑j) / (hp * √(∑ j, (∑ i, w i * u ↑i ↑j) ^ 2 * v ↑j))))
  have N (i : Fin 6) := Co (fun j => if j = i then 1 else 0) i (by simp [h.d])
  --> N : ∀ (i : Fin 6) (c : ℝ), HI (fun x => f x * g x / ‖∑ i_1, (if i_1 = i then 1 else 0) • x i_1 - c • ee 2‖) (Z * (bo (‖(∑ j, (∑ i_1, (if i_1 = i then 1 else 0) * u ↑i_1 ↑j) * mu ↑j) • ee 2 - c • ee 2‖ ^ 2 / ∑ j, (∑ i_1, (if i_1 = i then 1 else 0) * u ↑i_1 ↑j) ^ 2 * v ↑j) / (hp * √(∑ j, (∑ i_1, (if i_1 = i then 1 else 0) * u ↑i_1 ↑j) ^ 2 * v ↑j))))
  have R (i k : Fin 6) (l : k ∈ Iio i) := Co (fun j => (if j = i then 1 else 0)-if j = k then 1 else 0) k (by simp [sub_mul, h.d, h.t i k (Fin.lt_def.1 (mem_Iio.1 l))]) 0
  have T := ((HI.sum univ fun k _ => K k).add (HI.sum univ fun i _ => (HI.sum _ (R i)).sub (((N i (-5.286)).mul 2).add ((N i 2.643).mul 4)))).add (HI.mul ⟨(L 0).I, (L 0).z⟩ (8/7.929-eup))
  refine T.cg (fun x => ?_) ?_
  --> x : X6  ⊢ (long)
  · rw [den, pot_eq, add_sub_assoc, add_mul, ← add_assoc, sum_div, sum_mul]; refine congrArg₂ _ (congrArg₂ _ (sum_congr rfl fun i _ => ?_) (sum_congr rfl fun i _ => ?_)) rfl
    --> i : Fin 6;  x✝ : i ∈ univ
    --> ⊢ (∑ k, ((dS (e6 i k)) f) x * ((dS (e6 i k)) g) x) / 2 = f x * g x * ‖∑ i_1, (A ↑i ↑i_1 + B ↑i ↑i_1) • x i_1 - (a ↑i + b ↑i) • ee 2‖ ^ 2 - f x * g x * ‖∑ i_1, A ↑i ↑i_1 • x i_1 - a ↑i • ee 2‖ ^ 2 - f x * g x * ‖∑ i_1, B ↑i ↑i_1 • x i_1 - b ↑i • ee 2‖ ^ 2
    · simp only [dQ S hf, dQ S' hg]; simp [nsq, Fin.sum_univ_three, add_mul, sum_add_distrib]; ring
    --> i : Fin 6;  x✝ : i ∈ univ
    --> ⊢ (∑ j < i, 1 / ‖x i - x j‖ - (2 / ‖x i - zB‖ + 4 / ‖x i - zA‖)) * (f x * g x) = ∑ i_1 < i, f x * g x / ‖∑ i_2, ((if i_2 = i then 1 else 0) - if i_2 = i_1 then 1 else 0) • x i_2 - 0 • ee 2‖ - (2 * (f x * g x / ‖∑ i_1, (if i_1 = i then 1 else 0) • x i_1 - -5.286 • ee 2‖) + 4 * (f x * g x / ‖∑ i_1, (if i_1 = i then 1 else 0) • x i_1 - 2.643 • ee 2‖))
    · rw [show zA = (2.643:ℝ)•ee 2 by ext k; fin_cases k <;> simp [zA], show zB = (-5.286:ℝ)•ee 2 by ext k; /-> k : Fin 3  ⊢ zB.ofLp k = (-5.286 • ee 2).ofLp k -/ fin_cases k <;> simp [zB]]
      --> ⊢ (∑ j < i, 1 / ‖x i - x j‖ - (2 / ‖x i - -5.286 • ee 2‖ + 4 / ‖x i - 2.643 • ee 2‖)) * (f x * g x) = …
      simp [sub_smul, div_eq_mul_inv, ← mul_sum]; /-> ⊢ (∑ x_1 < i, ‖x i - x x_1‖⁻¹ - (2 * ‖x i + 5.286 • ee 2‖⁻¹ + 4 * ‖x i - 2.643 • ee 2‖⁻¹)) * (f x * g x) = f x * g x * ∑ i_1 < i, ‖x i - x i_1‖⁻¹ - (2 * (f x * g x * ‖x i + 5.286 • ee 2‖⁻¹) + 4 * (f x * g x * ‖x i - 2.643 • ee 2‖⁻¹)) -/ ring
  · simp only [el2, nn]; rw [mul_add, mul_add, mul_comm Z (_-_), mul_sum, mul_sum, sum_range, sum_range (n := 6)]; refine congrArg₂ _ (congrArg₂ _ (sum_congr rfl fun i _ => ?_) (sum_congr rfl fun i _ => ?_)) rfl
    --> i : Fin 6;  x✝ : i ∈ univ  ⊢ (long)
    · simp only [sum_range (n := 6), hs]; simp only [add_mul (A _ _), sum_add_distrib]
      obtain ⟨w, hw⟩ : ∃ w : (ℕ → ℕ → ℝ) → Fin 6 → ℝ, ∀ A j, ∑ k : Fin 6, A i k*u k (j : Fin 6) = w A j := ⟨_, fun _ _ => rfl⟩
      simp only [hw]; simp only [Fin.sum_univ_six]; ring
    --> i : Fin 6;  x✝ : i ∈ univ  ⊢ (long)
    · rw [← Nat.Iio_eq_range i, ← Fin.map_valEmbedding_Iio, sum_map]
      simp [sum_range, cb, sub_mul, ← mul_sum]; ring
abbrev P6 := Equiv.Perm (Fin 6)
def pS (p : P6) : S6 →ₗ[ℝ] S6 := (SchwartzMap.compCLMOfContinuousLinearEquiv ℝ (LinearEquiv.funCongrLeft ℝ Space p).toContinuousLinearEquiv).toLinearMap
lemma pS_ap (p f x) : pS p f x = f (x ∘ p) := rfl
lemma pS_d (p : P6) (f i k x) : dS (e6 (p i) k) (pS p f) x = dS (e6 i k) f (x ∘ p) := by
  let e := (LinearEquiv.funCongrLeft ℝ Space p).toContinuousLinearEquiv
  refine (congrArg (· (e6 (p i) k)) (e.comp_right_fderiv (f := f) (x := x))).trans ?_
  --> ⊢ (fderiv ℝ (⇑f) (e x) ∘SL ↑e) (e6 (p i) k) = ((dS (e6 i k)) f) (x ∘ ⇑p)
  change fderiv ℝ f (x ∘ p) (e6 (p i) k ∘ p) = _
  --> ⊢ (fderiv ℝ (⇑f) (x ∘ ⇑p)) (e6 (p i) k ∘ ⇑p) = ((dS (e6 i k)) f) (x ∘ ⇑p)
  rw [dS_ap]; congr 1; funext j; /-> j : Fin 6  ⊢ (e6 (p i) k ∘ ⇑p) j = e6 i k j -/ simp [Pi.single_apply]
lemma HI.perm {f : X6 → ℝ} {a} (h : HI f a) (p : P6) : HI (fun x => f (x ∘ p)) a := by
  have m := (volume_measurePreserving_piCongrLeft (fun _ : Fin 6 => Space) p).symm
  --> m : MeasurePreserving (⇑(MeasurableEquiv.piCongrLeft (fun x => Space) p).symm) volume volume
  exact ⟨m.integrable_comp_of_integrable h.1, (m.integral_comp' f).trans h.2⟩
lemma half (f : Fin 6 → Fin 6 → ℝ) (h : ∀ i j, f i j = f j i) : ∑ i, ∑ j ∈ Iio i, f i j = (∑ i, ∑ j, f i j-∑ i, f i i)/2 := by
  simp only [← filter_gt_eq_Iio, sum_filter]; simp [Fin.sum_univ_six, h 0]; simp only [h 1 2, h 1 3, h 1 4, h 1 5, h 2 3, h 2 4, h 2 5, h 3 4, h 3 5, h 4 5]; ring
lemma den_p (E p f g x) : den E (pS p f) (pS p g) x = den E f g (x ∘ p) := by
  unfold den; rw [← Equiv.sum_comp p]; simp only [pS_d, pS_ap, pot_eq, sum_sub_distrib]; congr 5
  --> ⊢ ∑ x_1, ∑ j < x_1, 1 / ‖x x_1 - x j‖ = ∑ x_1, ∑ j < x_1, 1 / ‖(x ∘ ⇑p) x_1 - (x ∘ ⇑p) j‖
  · rw [half _ fun _ _ => by rw [norm_sub_rev], half _ fun _ _ => by rw [norm_sub_rev]]
    --> ⊢ (∑ i, ∑ j, 1 / ‖x i - x j‖ - ∑ i, 1 / ‖x i - x i‖) / 2 = (∑ i, ∑ j, 1 / ‖(x ∘ ⇑p) i - (x ∘ ⇑p) j‖ - ∑ i, 1 / ‖(x ∘ ⇑p) i - (x ∘ ⇑p) i‖) / 2
    simp; rw [← Equiv.sum_comp p]; congr! 1; /-> x✝ : Fin 6;  a✝ : x✝ ∈ univ  ⊢ ∑ x_1, ‖x (p x✝) - x x_1‖⁻¹ = ∑ x_1, ‖x (p x✝) - x (p x_1)‖⁻¹ -/ rw [← Equiv.sum_comp p]
  --> ⊢ ∑ x_1, (2 / ‖x x_1 - zB‖ + 4 / ‖x x_1 - zA‖) = ∑ x_1, (2 / ‖(x ∘ ⇑p) x_1 - zB‖ + 4 / ‖(x ∘ ⇑p) x_1 - zA‖)
  · rw [← Equiv.sum_comp p]; /-> ⊢ ∑ i, (2 / ‖x (p i) - zB‖ + 4 / ‖x (p i) - zA‖) = ∑ x_1, (2 / ‖(x ∘ ⇑p) x_1 - zB‖ + 4 / ‖(x ∘ ⇑p) x_1 - zA‖) -/ rfl
lemma den_c (E f g x) : den E f g x = den E g f x := by simp only [den, mul_comm]
lemma den_s (E) (s : Finset ℕ) (f : ℕ → S6) (g x) : den E (∑ i ∈ s, f i) g x = ∑ i ∈ s, den E (f i) g x := by
  induction s using Finset.induction with
  --> ⊢ den E (∑ i ∈ ∅, f i) g x = ∑ i ∈ ∅, den E (f i) g x
  | empty => simp [den]
  --> a : ℕ;  h : a ∉ s;  ih : den E (∑ i ∈ s, f i) g x = ∑ i ∈ s, den E (f i) g x
  --> ⊢ den E (∑ i ∈ insert a s, f i) g x = ∑ i ∈ insert a s, den E (f i) g x
  | insert a s h ih => rw [sum_insert h, sum_insert h, ← ih]; simp [den, add_mul, sum_add_distrib]; ring
lemma den_m (E) (c : ℝ) (f g x) : den E (c•f) g x = c*den E f g x := by simp [den, mul_assoc, ← mul_sum]; /-> ⊢ (c * ∑ i, ∑ i_1, ((dS (e6 i i_1)) f) x * ((dS (e6 i i_1)) g) x) / 2 + ((molecule 6 3 nuclei).potential x - E) * (c * (f x * g x)) = c * ((∑ i, ∑ k, ((dS (e6 i k)) f) x * ((dS (e6 i k)) g) x) / 2 + ((molecule 6 3 nuclei).potential x - E) * (f x * g x)) -/ ring
lemma den_m' (E) (c : ℝ) (f g x) : den E f (c•g) x = c*den E f g x := by rw [den_c, den_m, den_c]
lemma den_hi {E g} {f : ℕ → S6} {n} {r c : ℕ → ℝ} (h : ∀ i < n, HI (den E (f i) g) (r i)) : HI (den E g (∑ i ∈ range n, c i•f i)) (∑ i ∈ range n, c i*r i) :=
  (HI.sum _ fun i k => (h i (mem_range.1 k)).mul (c i)).cg (fun x => by rw [den_c]; simp only [den_s, den_m]) rfl
lemma HI.sw {E f g r} (h : HI (den E f g) r) : HI (den E g f) r := h.cg (den_c _ _ _) rfl
lemma den_en (E) (f : S6) (x) : den E f f x = kinetic (molecule 6 3 nuclei).mass f x+(molecule 6 3 nuclei).potential x*f x^2-E*f x^2 := by
  simp only [den, kinetic, show (molecule 6 3 nuclei).mass = fun _ => 1 from rfl, dS_ap, ← sum_div, pow_two]; /-> ⊢ (∑ i, ∑ k, (fderiv ℝ (⇑f) x) (e6 i k) * (fderiv ℝ (⇑f) x) (e6 i k)) / 2 + ((molecule 6 3 nuclei).potential x - E) * (f x * f x) = (∑ i, ∑ i_1, (fderiv ℝ (⇑f) x) (Pi.single i (EuclideanSpace.single i_1 1)) * (fderiv ℝ (⇑f) x) (Pi.single i (EuclideanSpace.single i_1 1))) / (2 * 1) + (molecule 6 3 nuclei).potential x * (f x * f x) - E * (f x * f x) -/ ring
lemma trial (F : Facts) : ∃ f : S6, Pauli 3 f ∧ ∫ x, den eup f f x < 0 := by
  obtain ⟨FA, ⟨n0, FP⟩, FS, FE, -⟩ := F.2.2.2.2.2.2.2.2.2.2.2.2.2.2
  --> FA : ∀ a < nK, (psd 6 fun i j => eA a i j - if i = j then 1e-6 else 0) ∧ ∀ i < 6, ∀ j < 6, eA a i j = eA a j i
  --> n0 : 0 < nE
  --> FP : ∀ p < nE, (∀ i < 6, perm p i < 6 ∧ pinv p i < 6 ∧ pinv p (perm p i) = i ∧ perm p (pinv p i) = i) ∧ (∀ q < nE, pmul p q < nE ∧ psg q = psg p * psg (pmul p q) ∧ (∀ i < 6, perm (pmul p q) i = perm p (perm q i)) ∧ ∀ r < nE, q = r ∨ pmul p q ≠ pmul p r) ∧ psg p * psg p = 1
  --> FS : ∀ i < 6, ∀ j < 6, i = j ∨ i / 3 ≠ j / 3 ∨ psg (swp i j) = -1 ∧ swp i j < nE ∧ ∀ k < 6, perm (swp i j) k = if k = i then j else if k = j then i else k
  --> FE : ∑ a ∈ range nK, ∑ b ∈ range (a + 1), (ec a * ec b * ∑ p ∈ range nE, psg p * elem a b p) * ↑(if b = a then 1 else 2) < 0
  have P (a) (h : a < nK) : PD (eA a) := fun x => by
    --> a : ℕ;  h : a < nK;  x : ℕ → ℝ
    --> ⊢ 1e-6 * ∑ i ∈ range 6, x i ^ 2 ≤ ∑ i ∈ range 6, ∑ j ∈ range 6, x i * eA a i j * x j
    have := (FA a h).1 x
    simp [sum_range_succ] at this ⊢; linarith
  choose! g hg using fun a h => exS (P a h) (eb a)
  --> g : ℕ → S6;  hg : ∀ a < nK, ∀ (x : X6), (g a) x = rexp (QQ (eA a) (eb a) x)
  have : ∀ p < nE, ∃ s : P6, ∀ i, (s i).1 = perm p i ∧ pinv p i = (s.symm i).1 := fun p h =>
    have q (i : Fin 6) := (FP p h).1 i i.2
    ⟨⟨fun i => ⟨_, (q i).1⟩, fun i => ⟨_, (q i).2.1⟩, fun i => Fin.ext (q i).2.2.1, fun i => Fin.ext (q i).2.2.2⟩, fun _ => ⟨rfl, rfl⟩⟩
  choose! s hs hi using this
  --> s : ℕ → P6;  hs : ∀ p < nE, ∀ (i : Fin 6), ↑((s p) i) = perm p ↑i
  --> hi : ∀ p < nE, ∀ (i : Fin 6), pinv p ↑i = ↑((Equiv.symm (s p)) i)
  obtain ⟨G, hG⟩ : ∃ G : ℕ → S6, ∀ a, G a = ∑ p ∈ range nE, psg p•pS (s p) (g a) := ⟨_, fun _ => rfl⟩
  have eq (a p) (h : p < nE) : pS (s p) (G a) = psg p•G a := by
    have q (q) (k : q ∈ range nE) := (FP p h).2.1 q (mem_range.1 k)
    --> q : ∀ q ∈ range nE, pmul p q < nE ∧ psg q = psg p * psg (pmul p q) ∧ (∀ i < 6, perm (pmul p q) i = perm p (perm q i)) ∧ ∀ r < nE, q = r ∨ pmul p q ≠ pmul p r
    have inj : Set.InjOn (pmul p) (range nE) := fun x a y b e => ((q x a).2.2.2 y (mem_range.1 b)).resolve_right (not_not.2 e)
    have mp (x) (k : x ∈ range nE) := mem_range.2 (q x k).1
    --> mp : ∀ x ∈ range nE, pmul p x ∈ range nE
    rw [hG, map_sum, smul_sum]
    --> ⊢ ∑ x ∈ range nE, (pS (s p)) (psg x • (pS (s x)) (g a)) = ∑ x ∈ range nE, psg p • psg x • (pS (s x)) (g a)
    refine sum_nbij (pmul p) mp inj (surjOn_of_injOn_of_card_le _ mp inj le_rfl) fun r k => ?_
    --> r : ℕ;  k : r ∈ range nE
    --> ⊢ (pS (s p)) (psg r • (pS (s r)) (g a)) = psg p • psg (pmul p r) • (pS (s (pmul p r))) (g a)
    rw [map_smul, smul_smul, ← (q r k).2.1]; congr 1; ext x; simp only [pS_ap]; congr 1; funext i
    --> x : X6;  i : Fin 6  ⊢ ((x ∘ ⇑(s p)) ∘ ⇑(s r)) i = (x ∘ ⇑(s (pmul p r))) i
    refine congrArg x (Fin.ext ?_); /-> ⊢ ↑((s p) ((s r) i)) = ↑((s (pmul p r)) i) -/ rw [hs _ h, hs _ (mem_range.1 k), hs _ (q r k).1, (q r k).2.2.1 i i.2]
  have E1 (a) (ha : a < nK) (b) (hb : b < nK) : HI (den eup (g a) (G b)) (∑ p ∈ range nE, psg p*elem a b p) := by
    rw [hG]; refine den_hi fun p h => HI.sw ?_
    --> p : ℕ;  h : p < nE  ⊢ HI (den eup (g a) ((pS (s p)) (g b))) (elem a b p)
    rw [elem_eq]
    --> ⊢ HI (den eup (g a) ((pS (s p)) (g b))) (el1 (eA a) (fun i j => eA b (pinv p i) (pinv p j)) (eb a) (fun i => eb b (pinv p i)) (u5 fun i j => eA a i j + eA b (pinv p i) (pinv p j)))
    refine el_hi (P a ha) (fun x => ?_) (FA a ha).2 (fun i u j v => (FA b hb).2 _ ((FP p h).1 i u).2.1 _ ((FP p h).1 j v).2.1) (hg a ha) fun x => ?_
    --> x : ℕ → ℝ
    --> ⊢ 1e-6 * ∑ i ∈ range 6, x i ^ 2 ≤ ∑ i ∈ range 6, ∑ j ∈ range 6, x i * eA b (pinv p i) (pinv p j) * x j
    · have := (P b hb).f fun i => x (s p i)
      --> this : 1e-6 * ∑ i, x ↑((s p) i) ^ 2 ≤ ∑ i, ∑ j, x ↑((s p) i) * eA b ↑i ↑j * x ↑((s p) j)
      simp only [sum_range, hi p h]
      --> ⊢ 1e-6 * ∑ i, x ↑i ^ 2 ≤ ∑ x_1, ∑ x_2, x ↑x_1 * eA b ↑((Equiv.symm (s p)) x_1) ↑((Equiv.symm (s p)) x_2) * x ↑x_2
      convert! this using 1
      --> ⊢ 1e-6 * ∑ i, x ↑i ^ 2 = 1e-6 * ∑ i, x ↑((s p) i) ^ 2
      · rw [← Equiv.sum_comp (s p)]
      --> ⊢ … = ∑ i, ∑ j, x ↑((s p) i) * eA b ↑i ↑j * x ↑((s p) j)
      · rw [← Equiv.sum_comp (s p)]; congr! 1; rw [← Equiv.sum_comp (s p)]; /-> x✝ : Fin 6;  a✝ : x✝ ∈ univ  ⊢ ∑ i, x ↑((s p) x✝) * eA b ↑((Equiv.symm (s p)) ((s p) x✝)) ↑((Equiv.symm (s p)) ((s p) i)) * x ↑((s p) i) = ∑ j, x ↑((s p) x✝) * eA b ↑x✝ ↑j * x ↑((s p) j) -/ simp
    --> x : X6
    --> ⊢ ((pS (s p)) (g b)) x = rexp (QQ (fun i j => eA b (pinv p i) (pinv p j)) (fun i => eb b (pinv p i)) x)
    · rw [pS_ap, hg b hb]; simp only [QQ, hi p h]; symm; congr 2
      --> ⊢ 2 * ∑ x_1, eb b ↑((Equiv.symm (s p)) x_1) * (x x_1).ofLp 2 = 2 * ∑ x_1, eb b ↑x_1 * ((x ∘ ⇑(s p)) x_1).ofLp 2
      · rw [← Equiv.sum_comp (s p)]; /-> ⊢ 2 * ∑ i, eb b ↑((Equiv.symm (s p)) ((s p) i)) * (x ((s p) i)).ofLp 2 = … -/ simp
      --> ⊢ ∑ x_1, ∑ x_2, ∑ x_3, (x x_2).ofLp x_1 * eA b ↑((Equiv.symm (s p)) x_2) ↑((Equiv.symm (s p)) x_3) * (x x_3).ofLp x_1 = ∑ x_1, ∑ x_2, ∑ x_3, ((x ∘ ⇑(s p)) x_2).ofLp x_1 * eA b ↑x_2 ↑x_3 * ((x ∘ ⇑(s p)) x_3).ofLp x_1
      · congr! 1; rw [← Equiv.sum_comp (s p)]; congr! 1; rw [← Equiv.sum_comp (s p)]; /-> x✝¹ : Fin 3;  a✝¹ : x✝¹ ∈ univ;  x✝ : Fin 6;  a✝ : x✝ ∈ univ  ⊢ ∑ i, (x ((s p) x✝)).ofLp x✝¹ * eA b ↑((Equiv.symm (s p)) ((s p) x✝)) ↑((Equiv.symm (s p)) ((s p) i)) * (x ((s p) i)).ofLp x✝¹ = ∑ x_1, ((x ∘ ⇑(s p)) x✝).ofLp x✝¹ * eA b ↑x✝ ↑x_1 * ((x ∘ ⇑(s p)) x_1).ofLp x✝¹ -/ simp
  have E2 (a) (ha : a < nK) (b) (hb : b < nK) : HI (den eup (G a) (G b)) (nE*∑ p ∈ range nE, psg p*elem a b p) := by
    refine (HI.sum (range nE) fun p _ => (E1 a ha b hb).perm (s p)).cg (fun x => ?_) (by simp)
    --> x : Fin 6 → Space  ⊢ den eup (G a) (G b) x = ∑ i ∈ range nE, den eup (g a) (G b) (x ∘ ⇑(s i))
    rw [hG a, den_s]; congr! 1 with p h; /-> p : ℕ;  h : p ∈ range nE  ⊢ den eup (psg p • (pS (s p)) (g a)) (G b) x = den eup (g a) (G b) (x ∘ ⇑(s p)) -/ rw [← den_p, eq _ _ (mem_range.1 h), den_m, den_m']
  refine ⟨∑ a ∈ range nK, ec a•G a, fun i j n k x => ?_, ?_⟩
  --> i j : Fin 6;  n : i ≠ j;  k : ↑i < 3 ↔ ↑j < 3;  x : Fin 6 → Space
  --> ⊢ (∑ a ∈ range nK, ec a • G a) (x ∘ ⇑(Equiv.swap i j)) = -(∑ a ∈ range nK, ec a • G a) x
  · obtain z | z | ⟨a, b, c⟩ := FS i i.2 j j.2
    --> z : ↑i = ↑j
    · omega
    --> z : ↑i / 3 ≠ ↑j / 3
    · omega
    --> a : psg (swp ↑i ↑j) = -1;  b : swp ↑i ↑j < nE
    --> c : ∀ k < 6, perm (swp ↑i ↑j) k = if k = ↑i then ↑j else if k = ↑j then ↑i else k
    have : Equiv.swap i j = s (swp i j) := by
      ext l; rw [hs _ b, c l l.2, Equiv.swap_apply_def]; simp only [Fin.val_inj]; /-> l : Fin 6  ⊢ ↑(if l = i then j else if l = j then i else l) = if l = i then ↑j else if l = j then ↑i else ↑l -/ split_ifs <;> rfl
    rw [this, ← pS_ap]; /-> ⊢ ((pS (s (swp ↑i ↑j))) (∑ a ∈ range nK, ec a • G a)) x = -(∑ a ∈ range nK, ec a • G a) x -/ simp [eq _ _ b, a]
  --> ⊢ ∫ (x : X6), den eup (∑ a ∈ range nK, ec a • G a) (∑ a ∈ range nK, ec a • G a) x < 0
  · rw [(den_hi fun a ha => den_hi fun b hb => (E2 a ha b hb).sw).2]
    --> ⊢ ∑ i ∈ range nK, ec i * ∑ i_1 ∈ range nK, ec i_1 * (↑nE * ∑ p ∈ range nE, psg p * elem i i_1 p) < 0
    have n : (0:ℝ) < nE := by simpa
    push_cast at FE
    --> FE : (∑ x ∈ range nK, ∑ x_1 ∈ range (x + 1), (ec x * ec x_1 * ∑ p ∈ range nE, psg p * elem x x_1 p) * if x_1 = x then 1 else 2) < 0
    rw [tri _ (fun a b => ec a*ec b*∑ p ∈ range nE, psg p*elem a b p) fun a ha b hb => by
      --> a : ℕ;  ha : a < nK;  b : ℕ;  hb : b < nK
      --> ⊢ ec a * ec b * ∑ p ∈ range nE, psg p * elem a b p = ec b * ec a * ∑ p ∈ range nE, psg p * elem b a p
      rw [mul_left_cancel₀ n.ne' ((E2 a ha b hb).2.symm.trans (E2 b hb a ha).sw.2)]; ring] at FE
    --> FE : ∑ a ∈ range nK, ∑ b ∈ range nK, ec a * ec b * ∑ p ∈ range nE, psg p * elem a b p < 0
    refine lt_of_eq_of_lt ?_ (mul_neg_of_pos_of_neg n FE)
    --> ⊢ … = ↑nE * ∑ a ∈ range nK, ∑ b ∈ range nK, ec a * ec b * ∑ p ∈ range nE, psg p * elem a b p
    simp only [mul_sum (range nK)]; congr! 2; /-> x✝¹ : ℕ;  a✝¹ : x✝¹ ∈ range nK;  x✝ : ℕ;  a✝ : x✝ ∈ range nK  ⊢ ec x✝¹ * (ec x✝ * (↑nE * ∑ p ∈ range nE, psg p * elem x✝¹ x✝ p)) = ↑nE * (ec x✝¹ * ec x✝ * ∑ p ∈ range nE, psg p * elem x✝¹ x✝ p) -/ ring
lemma S6_I (f : S6) : Integrable fun x => f x^2 := by simpa only [pow_two] using S_I f f
lemma cut {E} {f : S6} (P : Pauli 3 f) (h : ∫ x, den E f f x < 0) : ∃ g : S6, HasCompactSupport g ∧ Pauli 3 g ∧ ∫ x, den E g g x < 0 := by
  have I : Integrable (den E f f) := .of_integral_ne_zero h.ne
  let b : ContDiffBump (0 : Space) := default
  have cs : HasCompactSupport fun x : X6 => ∏ i, b (x i) := .intro (isCompact_univ_pi fun _ => b.hasCompactSupport) fun x h => by
    --> x : X6;  h : x ∉ Set.univ.pi fun x => tsupport ↑b  ⊢ ∏ i, ↑b (x i) = 0
    obtain ⟨i, h⟩ := not_forall.1 (mt Set.mem_univ_pi.2 h)
    --> i : Fin 6;  h : x i ∉ tsupport ↑b
    exact prod_eq_zero (mem_univ i) (image_eq_zero_of_notMem_tsupport h)
  obtain ⟨c, cs, hc⟩ : ∃ c : S6, HasCompactSupport c ∧ ∀ x, c x = ∏ i, b (x i) := ⟨cs.toSchwartzMap (contDiff_prod fun i _ => b.contDiff.comp (contDiff_apply ℝ _ i)), cs, fun _ => rfl⟩
  have c0 : c 0 = 1 := by simp [hc, b.one_of_mem_closedBall (Metric.mem_closedBall_self b.rIn_pos.le)]
  have T (u v : S6) {k : X6 → ℝ} (I : Integrable k) : ∃ r : ℝ → ℝ, Continuous r ∧ r 0 = (∫ x, k x) * (u 0*v 0) ∧ ∀ t, HI (fun x => k x*(u (t•x)*v (t•x))) (r t) := by
    have B (x) := norm_mul_le_of_le (u.norm_le_seminorm ℝ x) (v.norm_le_seminorm ℝ x)
    --> B : ∀ (x : X6), ‖u x * v x‖ ≤ (SchwartzMap.seminorm ℝ 0 0) u * (SchwartzMap.seminorm ℝ 0 0) v
    have J (t : ℝ) : Integrable fun x => k x*(u (t•x)*v (t•x)) := I.mul_bdd (Continuous.aestronglyMeasurable (by fun_prop)) (.of_forall fun x => B _)
    exact ⟨_, continuous_of_dominated (fun t => (J t).1) (fun t => .of_forall fun x => norm_mul_le_of_le le_rfl (B _)) (I.norm.mul_const _) (.of_forall fun x => by fun_prop), by simp [integral_mul_const], fun t => .of (J t)⟩
  obtain ⟨r, rc, r0, hr⟩ := T c c I
  --> r : ℝ → ℝ;  rc : Continuous r;  r0 : r 0 = (∫ (x : X6), den E f f x) * (c 0 * c 0)
  --> hr : ∀ (t : ℝ), HI (fun x => den E f f x * (c (t • x) * c (t • x))) (r t)
  choose u uc _ hu using fun i k => T c (dS (e6 i k) c) (S_I f (dS (e6 i k) f))
  --> u : Fin 6 → Fin 3 → ℝ → ℝ;  uc : ∀ (i : Fin 6) (k : Fin 3), Continuous (u i k)
  --> h✝ : ∀ (i : Fin 6) (k : Fin 3), u i k 0 = (∫ (x : X6), f x * ((dS (e6 i k)) f) x) * (c 0 * ((dS (e6 i k)) c) 0)
  --> hu : ∀ (i : Fin 6) (k : Fin 3) (t : ℝ), HI (fun x => f x * ((dS (e6 i k)) f) x * (c (t • x) * ((dS (e6 i k)) c) (t • x))) (u i k t)
  choose v vc _ hv using fun i k => T (dS (e6 i k) c) (dS (e6 i k) c) (S_I f f)
  --> v : Fin 6 → Fin 3 → ℝ → ℝ;  vc : ∀ (i : Fin 6) (k : Fin 3), Continuous (v i k)
  --> h✝ : ∀ (i : Fin 6) (k : Fin 3), v i k 0 = (∫ (x : X6), f x * f x) * (((dS (e6 i k)) c) 0 * ((dS (e6 i k)) c) 0)
  --> hv : ∀ (i : Fin 6) (k : Fin 3) (t : ℝ), HI (fun x => f x * f x * (((dS (e6 i k)) c) (t • x) * ((dS (e6 i k)) c) (t • x))) (v i k t)
  have C : Continuous fun t => r t+∑ i, ∑ k, (t*u i k t+t^2/2*v i k t) := by fun_prop
  obtain ⟨t, t0, ht⟩ := ((C.tendsto 0).eventually_lt_const (u := 0) (by simpa [r0, c0])).exists_gt
  --> t : ℝ;  t0 : 0 < t;  ht : r t + ∑ i, ∑ k, (t * u i k t + t ^ 2 / 2 * v i k t) < 0
  have ks : HasCompactSupport fun x => c (t•x)*f x := (cs.comp_smul t0.ne').mul_right
  obtain ⟨g, hg⟩ : ∃ g : S6, ⇑g = fun x => c (t•x)*f x := ⟨ks.toSchwartzMap (((c.smooth ⊤).comp (contDiff_const_smul t)).mul (f.smooth ⊤)), rfl⟩
  refine ⟨g, hg ▸ ks, fun i j n k x => ?_, lt_of_eq_of_lt (((hr t).add (HI.sum univ fun i _ => HI.sum univ fun k _ => ((hu i k t).mul t).add ((hv i k t).mul (t^2/2)))).cg (fun x => ?_) rfl).2 ht⟩
  --> i j : Fin 6;  n : i ≠ j;  k : ↑i < 3 ↔ ↑j < 3;  x : Fin 6 → Space  ⊢ g (x ∘ ⇑(Equiv.swap i j)) = -g x
  · simp only [hg, P i j n k, hc, mul_neg]; congr 2; /-> ⊢ ∏ i_1, ↑b ((t • x ∘ ⇑(Equiv.swap i j)) i_1) = ∏ i, ↑b ((t • x) i) -/ exact Equiv.prod_comp (Equiv.swap i j) fun i => b (t•x i)
  --> x : X6
  --> ⊢ den E g g x = den E f f x * (c (t • x) * c (t • x)) + ∑ i, ∑ i_1, (t * (f x * ((dS (e6 i i_1)) f) x * (c (t • x) * ((dS (e6 i i_1)) c) (t • x))) + t ^ 2 / 2 * (f x * f x * (((dS (e6 i i_1)) c) (t • x) * ((dS (e6 i i_1)) c) (t • x))))
  · have d (w) : dS w g x = c (t•x)*dS w f x+f x*(t*dS w c (t•x)) := by
      have : HasFDerivAt (fun x => c (t•x)*f x) _ x := (c.differentiableAt.hasFDerivAt.comp x ((hasFDerivAt_id x).const_smul t)).mul f.differentiableAt.hasFDerivAt
      --> this : HasFDerivAt (fun x => c (t • x) * f x) ((⇑c ∘ (t • id)) x • fderiv ℝ (⇑f) x + f x • fderiv ℝ (⇑c) ((t • id) x) ∘SL (t • ContinuousLinearMap.id ℝ X6)) x
      simp [dS_ap, hg, this.fderiv]
    simp only [den, d, hg, Fin.sum_univ_six, Fin.sum_univ_three]; ring
lemma en_eq {E} {f : S6} (I : Integrable (den E f f)) : (molecule 6 3 nuclei).energy f = (∫ x, den E f f x)+E*∫ x, f x^2 :=
  (((HI.of I).add ((HI.of (S6_I f)).mul E)).cg (fun x => by rw [den_en]; ring) rfl).2
lemma upper (F : Facts) : ∃ f, (molecule 6 3 nuclei).IsState f ∧ (molecule 6 3 nuclei).energy f < eup := by
  obtain ⟨f, P, h⟩ := trial F
  --> f : S6;  P : Pauli 3 ⇑f;  h : ∫ (x : X6), den eup f f x < 0
  obtain ⟨g, c, P, h⟩ := cut P h
  --> g : S6;  c : HasCompactSupport ⇑g;  P : Pauli 3 ⇑g;  h : ∫ (x : X6), den eup g g x < 0
  have I := HI.of (.of_integral_ne_zero h.ne)
  --> I : HI (den eup g g) (∫ (x : X6), den eup g g x)
  have p : 0 < ∫ x, g x^2 := by
    obtain ⟨x, hx⟩ : ∃ x, g x ≠ 0 := by
      by_contra! z; obtain rfl : g = 0 := SchwartzMap.ext z
      --> ⊢ False
      simp [den] at h
    exact integral_pos_of_integrable_nonneg_nonzero (x := x) (by fun_prop) (S6_I g) (fun _ => sq_nonneg _) (by positivity)
  obtain ⟨k, k0, n⟩ : ∃ k : ℝ, 0 < k ∧ ∫ x, (k•g) x^2 = 1 := ⟨(√(∫ x, g x^2))⁻¹, by positivity, by simp [mul_pow, integral_const_mul, p.le, p.ne']⟩
  have J : HI (den eup (k•g) (k•g)) _ := ((I.mul k).mul k).cg (fun x => by rw [den_m, den_m']) rfl
  --> J : HI (den eup (k • g) (k • g)) (k * (k * ∫ (x : X6), den eup g g x))
  refine ⟨⇑(k•g), ⟨(k•g).smooth ⊤, c.mul_left, fun i j a b x => by simp [P i j a b], n⟩, ?_⟩
  --> ⊢ (molecule 6 3 nuclei).energy ⇑(k • g) < eup
  rw [en_eq J.1, n, J.2]; /-> ⊢ k * (k * ∫ (x : X6), den eup g g x) + eup * 1 < eup -/ linarith [mul_neg_of_pos_of_neg k0 (mul_neg_of_pos_of_neg k0 h)]

open Matrix (vecCons)
instance sfY : SigmaFinite (volume : Measure YY) := inferInstanceAs (SigmaFinite (Measure.prod _ _))
instance {n} : SigmaFinite (volume : Measure (Fin n → YY)) := inferInstanceAs (SigmaFinite (Measure.pi _))
def s0 (i : Fin 6) : Sp := if i.1 < 3 then 0 else 1
def sgn (p : P6) : ℝ := (Equiv.Perm.sign p : ℤ)
lemma sgn_mul (p q) : sgn (p*q) = sgn p*sgn q := by simp [sgn]
lemma sgn_sq (p) : sgn p*sgn p = 1 := by rw [← sgn_mul]; simp [sgn]
lemma sgn_sw {i j} (h : i ≠ j) : sgn (Equiv.swap i j) = -1 := by simp [sgn, h]
lemma pS_mul (p q f) : pS (p*q) f = pS p (pS q f) := rfl
lemma stab {f : S6} (P : Pauli 3 f) (p : P6) (h : ∀ i, s0 (p i) = s0 i) : sgn p•pS p f = f := by
  induction n : p.support.card using Nat.strong_induction_on generalizing p with | _ m ih => ?_
  --> m : ℕ
  --> ih : ∀ m_1 < m, ∀ (p : P6), (∀ (i : Fin 6), s0 (p i) = s0 i) → #(Equiv.Perm.support p) = m_1 → sgn p • (pS p) f = f
  --> n : #(Equiv.Perm.support p) = m
  by_cases z : ∀ i, p i = i
  --> z : ∀ (i : Fin 6), p i = i
  · obtain rfl : p = 1 := Equiv.ext z
    --> ⊢ sgn 1 • (pS 1) f = f
    ext x; /-> x : X6  ⊢ (sgn 1 • (pS 1) f) x = f x -/ simp [sgn, pS_ap]
  --> z : ¬∀ (i : Fin 6), p i = i
  obtain ⟨i, hi⟩ := not_forall.1 z
  --> i : Fin 6;  hi : ¬p i = i
  have := ih _ (n ▸ Equiv.Perm.card_support_swap_mul hi) _ (fun j => by rw [Equiv.Perm.mul_apply, Equiv.apply_swap_eq_self (v := s0) (h i).symm, h]) rfl
  --> this : sgn (Equiv.swap i (p i) * p) • (pS (Equiv.swap i (p i) * p)) f = f
  rw [← Equiv.swap_mul_self_mul i (p i) p, sgn_mul, pS_mul, mul_smul, ← map_smul, this, sgn_sw (Ne.symm hi)]
  --> ⊢ -1 • (pS (Equiv.swap i (p i))) f = f
  ext x; /-> x : X6  ⊢ (-1 • (pS (Equiv.swap i (p i))) f) x = f x -/ simp [pS_ap, P i (p i) (Ne.symm hi) ((by decide : ∀ a b, s0 b = s0 a → (a.1 < 3 ↔ b.1 < 3)) _ _ (h i))]
abbrev Sg := Fin 6 → Sp
lemma exPhi {f : S6} (P : Pauli 3 f) : ∃ Φ : Sg → S6, (∀ σ, Φ σ = 0 ∨ ∃ p, Φ σ = sgn p•pS p f) ∧ (∃ σ, Φ σ = f) ∧ ∀ σ (p : P6), pS p (Φ (σ ∘ p)) = sgn p•Φ σ := by
  have : ∀ σ : Sg, ∃ g : S6, (∀ p : P6, (∀ i, σ (p i) = s0 i) → g = sgn p•pS p f) ∧ (g = 0 ∨ ∃ p : P6, ∀ i, σ (p i) = s0 i) := fun σ => by
    --> σ : Sg
    --> ⊢ ∃ g, (∀ (p : P6), (∀ (i : Fin 6), σ (p i) = s0 i) → g = sgn p • (pS p) f) ∧ (g = 0 ∨ ∃ p, ∀ (i : Fin 6), σ (p i) = s0 i)
    by_cases h : ∃ p : P6, ∀ i, σ (p i) = s0 i
    --> h : ∃ p, ∀ (i : Fin 6), σ (p i) = s0 i
    · refine let ⟨q, k⟩ := h; ⟨sgn q•pS q f, fun p l => ?_, .inr h⟩
      --> q : P6;  k : ∀ (i : Fin 6), σ (q i) = s0 i;  p : P6;  l : ∀ (i : Fin 6), σ (p i) = s0 i
      --> ⊢ sgn q • (pS q) f = sgn p • (pS p) f
      rw [← mul_inv_cancel_left q p, sgn_mul, pS_mul, mul_smul, ← map_smul (pS q) (sgn (q⁻¹*p)), stab P (q⁻¹*p) fun i => by rw [← k]; /-> i : Fin 6  ⊢ σ (q ((q⁻¹ * p) i)) = s0 i -/ simpa using l i]
    --> h : ¬∃ p, ∀ (i : Fin 6), σ (p i) = s0 i
    · exact ⟨0, fun p l => (h ⟨p,l⟩).elim, .inl rfl⟩
  choose Φ a b using this
  --> Φ : Sg → S6;  a : ∀ (σ : Sg) (p : P6), (∀ (i : Fin 6), σ (p i) = s0 i) → Φ σ = sgn p • (pS p) f
  --> b : ∀ (σ : Sg), Φ σ = 0 ∨ ∃ p, ∀ (i : Fin 6), σ (p i) = s0 i
  refine ⟨Φ, fun σ => (b σ).imp id fun h => h.imp (a σ), ⟨s0, (a _ 1 fun _ => rfl).trans (stab P 1 fun _ => rfl)⟩, fun σ p => ?_⟩
  --> σ : Fin 6 → Sp;  p : P6
  by_cases h : ∃ q : P6, ∀ i, (σ ∘ p) (q i) = s0 i
  --> h : ∃ q, ∀ (i : Fin 6), (σ ∘ ⇑p) (q i) = s0 i
  · obtain ⟨q, h⟩ := h
    --> q : P6;  h : ∀ (i : Fin 6), (σ ∘ ⇑p) (q i) = s0 i
    rw [a _ q h, a σ (p*q) h, sgn_mul, smul_smul, ← mul_assoc, sgn_sq, one_mul, map_smul, pS_mul]
  --> h : ¬∃ q, ∀ (i : Fin 6), (σ ∘ ⇑p) (q i) = s0 i
  · rw [(b _).resolve_right h, (b σ).resolve_right fun ⟨q, k⟩ => h ⟨p⁻¹*q, by simpa using k⟩]; /-> ⊢ (pS p) 0 = sgn p • 0 -/ simp
lemma An_of : ∀ {n} (F : Fn_ YY n), (∀ i j, i ≠ j → ∀ x, F (x ∘ Equiv.swap i j) = -F x) → An F
  | 0, _, _ => trivial
  | 1, _, _ => trivial
  | n+2, F, h => ⟨fun a b l => by
      --> ⊢ F (vecCons a (vecCons b l)) = -F (vecCons b (vecCons a l))
      rw [← h 0 1 (by simp)]; congr 1; funext i
      --> i : Fin (n + 1).succ  ⊢ vecCons a (vecCons b l) i = (vecCons b (vecCons a l) ∘ ⇑(Equiv.swap 0 1)) i
      refine Fin.cases (by simp) (Fin.cases (by simp) fun i => ?_) i
      --> i : Fin n
      --> ⊢ vecCons a (vecCons b l) i.succ.succ = (vecCons b (vecCons a l) ∘ ⇑(Equiv.swap 0 1)) i.succ.succ
      rw [Function.comp, Equiv.swap_apply_of_ne_of_ne (Fin.succ_ne_zero _) (Fin.succ_succ_ne_one _)]; /-> ⊢ vecCons a (vecCons b l) i.succ.succ = vecCons b (vecCons a l) i.succ.succ -/ simp,
    fun a => An_of _ fun i j k x => by
      --> ⊢ sl F a (x ∘ ⇑(Equiv.swap i j)) = -sl F a x
      unfold sl; /-> ⊢ F (vecCons a (x ∘ ⇑(Equiv.swap i j))) = -F (vecCons a x) -/ rw [← h i.succ j.succ (by simpa), Matrix.cons_swap]⟩
def lf (f : Sg → X6 → ℝ) (y : Fin 6 → YY) := f (fun i => (y i).2) fun i => (y i).1
lemma m_sg {f : Sg → X6 → ℝ} (m : ∀ σ, Measurable (f σ)) : Measurable fun z : X6 × Sg => f z.2 z.1 := measurable_from_prod_countable_left m
lemma lf_hi {f : Sg → X6 → ℝ} (I : ∀ σ, Integrable (f σ)) (m : ∀ σ, Measurable (f σ)) : HI (lf f) (∑ σ, ∫ x, f σ x) := by
  have M := volume_measurePreserving_arrowProdEquivProdArrow Space Sp (Fin 6)
  --> M : MeasurePreserving (⇑(MeasurableEquiv.arrowProdEquivProdArrow Space Sp (Fin 6))) volume volume
  have J : Integrable (fun z : X6 × Sg => f z.2 z.1) (volume.prod volume) := (integrable_prod_iff' (m_sg m).aestronglyMeasurable).2 ⟨.of_forall I, .of_finite⟩
  refine ⟨M.integrable_comp_of_integrable J, (M.integral_comp' (fun z : X6 × Sg => f z.2 z.1)).trans ((integral_prod_symm _ J).trans ?_)⟩
  --> ⊢ ∫ (y : Sg) (x : X6), f (x, y).2 (x, y).1 = ∑ σ, ∫ (x : X6), f σ x
  rw [integral_fintype .of_finite]
  --> ⊢ ∑ x, volume.real {x} • ∫ (x_1 : X6), f (x_1, x).2 (x_1, x).1 = ∑ σ, ∫ (x : X6), f σ x
  have (σ : Sg) : volume.real {σ} = 1 := by rw [Measure.real, volume_pi, Measure.pi_singleton]; /-> ⊢ (∏ i, volume {σ i}).toReal = 1 -/ simp [show (volume : Measure Sp) = .count from rfl]
  simp [this]
lemma lf_gd {Φ : Sg → S6} (c : ∀ σ, HasCompactSupport (Φ σ)) : Gd (lf (Φ ·)) := by
  have w : Continuous fun x : X6 => (Wt.w x)⁻¹ := Continuous.inv₀ (show Continuous fun x : X6 => ∏ i, ga _ _ (x i) by fun_prop) fun x => (Wt.p x).ne'
  choose C h using fun σ => (c σ).mul_right.exists_bound_of_continuous ((Φ σ).continuous.mul w)
  --> C : Sg → ℝ;  h : ∀ (σ : Sg) (x : X6), ‖(⇑(Φ σ) * fun x => (Wt.w x)⁻¹) x‖ ≤ C σ
  obtain ⟨D, hD⟩ := Finite.exists_le C
  --> D : ℝ;  hD : ∀ (i : Sg), C i ≤ D
  refine ⟨(m_sg fun σ => (Φ σ).continuous.measurable).comp (MeasurableEquiv.arrowProdEquivProdArrow _ _ _).measurable, D, fun y => ?_⟩
  --> y : Fin 6 → YY  ⊢ ‖lf (fun x => ⇑(Φ x)) y‖ ≤ D * Wt.w y
  have := (h (fun i => (y i).2) fun i => (y i).1).trans (hD _)
  --> this : ‖(⇑(Φ fun i => (y i).2) * fun x => (Wt.w x)⁻¹) fun i => (y i).1‖ ≤ D
  rw [Pi.mul_apply, norm_mul, norm_inv, norm_of_nonneg (Wt.p _).le, mul_inv_le_iff₀ (Wt.p _)] at this
  --> this : ‖(Φ fun i => (y i).2) fun i => (y i).1‖ ≤ D * Wt.w fun i => (y i).1
  exact this.trans_eq (congrArg _ (prod_congr rfl fun _ _ => (mul_one _).symm))
lemma vc_map {A B : Type} {n} (g : A → B) (a) (l : Fin n → A) : (fun i => g (vecCons a l i)) = vecCons (g a) fun i => g (l i) := by
  funext i; /-> i : Fin n.succ  ⊢ g (vecCons a l i) = vecCons (g a) (fun i => g (l i)) i -/ cases i using Fin.cases <;> simp
def k1 (i : Fin 6) (f : S6) (x : X6) := (∑ k, dS (e6 i k) f x*dS (e6 i k) f x)/2+uu (x i)*f x^2
def k2 (i j : Fin 6) (f : S6) (x : X6) := 1/rho (x i) (x j)*f x^2
lemma k1_m (i f) : Measurable (k1 i f) := by unfold k1 uu UU; /-> ⊢ Measurable fun x => (∑ k, ((dS (e6 i k)) f) x * ((dS (e6 i k)) f) x) / 2 + (∑ a ∈ range nQ, wco (qlab a) * qc a * ga (we (qlab a)) (pt (qp a)) (x i) - (2 / ‖x i - zB‖ + 4 / ‖x i - zA‖) - eps) * f x ^ 2 -/ fun_prop
lemma rho_c (F : Facts) : Continuous fun z : Space × Space => 1/rho z.1 z.2 := continuous_const.div (by unfold rho gsum ga; fun_prop) fun z => (rho_le F _ _).1.ne'
lemma k2_c (F : Facts) (i j f) : Continuous (k2 i j f) := ((rho_c F).comp (f := fun x : X6 => (x i, x j)) (by fun_prop)).mul (f.continuous.pow 2)
lemma cs2 {X : Type} [TopologicalSpace X] {f : X → ℝ} (c : HasCompactSupport f) (g : X → ℝ) : HasCompactSupport fun x => g x*f x^2 := by
  simp only [pow_two, ← mul_assoc]; exact c.mul_left
section
variable {f : S6} (c : HasCompactSupport f)
include c
lemma k2_I (F : Facts) (i j) : Integrable (k2 i j f) := (k2_c F i j f).integrable_of_hasCompactSupport (cs2 c _)
lemma c6 (w : Fin 6 → ℝ) (j) (h : w j ≠ 0) (z : Space) : Integrable fun x => f x^2/‖∑ i, w i•x i-z‖ :=
  cI f.continuous c (by fun_prop) (fun _ => prod_pos fun _ _ => ga_pos ..) ((law_pi 6 (fun _ => 1) w 0 (by simp)).coul (sum_pos' (fun _ _ => by positivity) ⟨j, mem_univ _, by positivity⟩) z).1
lemma nI_ (i) (z : Space) : Integrable fun x => f x^2/‖x i-z‖ := by simpa using c6 c (fun j => if j = i then 1 else 0) i (by simp) z
lemma k1_I (i) : Integrable (k1 i f) := by
  have U : Integrable fun x => (UU (x i)-eps)*f x^2 := Continuous.integrable_of_hasCompactSupport (by unfold UU; fun_prop) (cs2 c _)
  exact ((((HI.sum univ fun k _ => .of (S_I (dS (e6 i k) f) (dS (e6 i k) f))).mul (1/2)).add ((HI.of U).sub (((HI.of (nI_ c i zB)).mul 2).add ((HI.of (nI_ c i zA)).mul 4)))).cg (fun x => by rw [k1, uu]; ring) rfl).1
lemma den_I (E) : Integrable (den E f f) := by
  have R (i j : Fin 6) (h : j ∈ Iio i) : Integrable fun x => f x^2/‖x i-x j‖ := by
    simpa [sub_smul] using c6 c (fun k => (if k = i then 1 else 0)-if k = j then 1 else 0) j (by simp [(mem_Iio.1 h).ne]) 0
  refine ((((HI.sum univ fun i _ => HI.sum univ fun k _ => .of (S_I (dS (e6 i k) f) (dS (e6 i k) f))).mul (1/2)).add ((HI.sum univ fun i _ => (HI.sum _ fun j h => .of (R i j h)).sub (((HI.of (nI_ c i zB)).mul 2).add ((HI.of (nI_ c i zA)).mul 4))).add ((HI.of (S6_I f)).mul (8/7.929-E)))).cg (fun x => ?_) rfl).1
  --> x : X6
  --> ⊢ den E f f x = 1 / 2 * ∑ i, ∑ i_1, ((dS (e6 i i_1)) f) x * ((dS (e6 i i_1)) f) x + (∑ i, (∑ i_1 < i, f x ^ 2 / ‖x i - x i_1‖ - (2 * (f x ^ 2 / ‖x i - zB‖) + 4 * (f x ^ 2 / ‖x i - zA‖))) + (8 / 7.929 - E) * f x ^ 2)
  simp only [den, pot_eq, div_eq_mul_inv, sum_sub_distrib, sum_add_distrib, ← mul_sum]; /-> ⊢ (∑ i, ∑ k, ((dS (e6 i k)) f) x * ((dS (e6 i k)) f) x) * 2⁻¹ + (1 * ∑ i, ∑ i_1 < i, ‖x i - x i_1‖⁻¹ - (2 * ∑ i, ‖x i - zB‖⁻¹ + 4 * ∑ i, ‖x i - zA‖⁻¹) + 8 * 7.929⁻¹ - E) * (f x * f x) = 1 * 2⁻¹ * … + (f x ^ 2 * ∑ i, ∑ i_1 < i, ‖x i - x i_1‖⁻¹ - (2 * (f x ^ 2 * ∑ i, ‖x i - zB‖⁻¹) + 4 * (f x ^ 2 * ∑ i, ‖x i - zA‖⁻¹)) + (8 * 7.929⁻¹ - E) * f x ^ 2) -/ ring
lemma den_ge (F : Facts) (E) : ∑ i, (∫ x, k1 i f x)+∑ i, ∑ j ∈ Iio i, (∫ x, k2 i j f x)+(8/7.929-15*eta+6*eps-E0-E)*∫ x, f x^2 ≤ ∫ x, den E f f x := by
  have H := ((HI.sum univ fun i _ => .of (k1_I c i)).add (HI.sum univ fun i _ => HI.sum (Iio i) fun j _ => .of (k2_I c F i j))).add ((HI.of (S6_I f)).mul (8/7.929-15*eta+6*eps-E0-E))
  --> H : HI (fun x => ∑ i, k1 i f x + ∑ i, ∑ i_1 < i, k2 i i_1 f x + (8 / 7.929 - 15 * eta + 6 * eps - E0 - E) * f x ^ 2) (((∑ i, ∫ (x : X6), k1 i f x) + ∑ i, ∑ i_1 < i, ∫ (x : X6), k2 i i_1 f x) + (8 / 7.929 - 15 * eta + 6 * eps - E0 - E) * ∫ (x : X6), f x ^ 2)
  refine H.2.ge.trans (integral_mono_ae H.1 (den_I c E) ?_)
  --> ⊢ (fun x => ∑ i, k1 i f x + ∑ i, ∑ i_1 < i, k2 i i_1 f x + … * f x ^ 2) ≤ᵐ[volume] den E f f
  have N : ∀ᵐ x : X6, ∀ i j, j < i → x i ≠ x j := by
    simp only [ae_all_iff]; intro i j h
    --> i j : Fin 6;  h : j < i  ⊢ ∀ᵐ (a : X6), a i ≠ a j
    have := Measure.addHaar_submodule volume (LinearMap.eqLocus (LinearMap.proj i : X6 →ₗ[ℝ] Space) (LinearMap.proj j)) fun z => by
      --> z : (LinearMap.proj i).eqLocus (LinearMap.proj j) = ⊤  ⊢ False
      simpa [h.ne] using (Submodule.eq_top_iff'.1 z) (e6 i 0)
    --> this : volume ↑((LinearMap.proj i).eqLocus (LinearMap.proj j)) = 0
    exact measure_eq_zero_iff_ae_notMem.1 this
  filter_upwards [N] with x h
  --> x : X6;  h : ∀ (i j : Fin 6), j < i → x i ≠ x j  ⊢ … ≤ den E f f x
  have A := sum_le_sum (s := univ) fun i _ => sum_le_sum (s := Iio i) fun j l => (rho_le F (x i) (x j)).2 (h i j (mem_Iio.1 l))
  --> A : ∑ i, ∑ i_1 < i, (1 / rho (x i) (x i_1) + WW (x i) (x i_1) - eta) ≤ ∑ i, ∑ i_1 < i, 1 / ‖x i - x i_1‖
  have B := ons F x; rw [← half _ fun _ _ => gsum_c ..] at B
  --> B : ∑ i, UU (x i) - E0 ≤ ∑ i, ∑ j < i, gsum nW wco we (x i) (x j)
  have e : ∑ i : Fin 6, ∑ j ∈ Iio i, eta = 15*eta := by simp [Fin.sum_univ_six]; /-> ⊢ eta + 2 * eta + 3 * eta + 4 * eta + 5 * eta = 15 * eta -/ ring
  simp only [sum_add_distrib, sum_sub_distrib, e] at A
  --> A : ∑ x_1, ∑ x_2 < x_1, 1 / rho (x x_1) (x x_2) + ∑ x_1, ∑ x_2 < x_1, WW (x x_1) (x x_2) - 15 * eta ≤ ∑ i, ∑ i_1 < i, 1 / ‖x i - x i_1‖
  simp only [den, pot_eq, k1, k2, uu, sum_add_distrib, ← sum_mul, ← sum_div, sum_sub_distrib, sum_const, card_univ, Fintype.card_fin, nsmul_eq_mul]
  --> ⊢ (∑ i, ∑ k, ((dS (e6 i k)) f) x * ((dS (e6 i k)) f) x) / 2 + (∑ x_1, UU (x x_1) - (∑ x_1, 2 / ‖x x_1 - zB‖ + ∑ x_1, 4 / ‖x x_1 - zA‖) - ↑6 * eps) * f x ^ 2 + (∑ i, ∑ i_1 < i, 1 / rho (x i) (x i_1)) * f x ^ 2 + … ≤ (∑ i, ∑ k, ((dS (e6 i k)) f) x * ((dS (e6 i k)) f) x) / 2 + (∑ x_1, ∑ j < x_1, 1 / ‖x x_1 - x j‖ - (∑ x_1, 2 / ‖x x_1 - zB‖ + ∑ x_1, 4 / ‖x x_1 - zA‖) + 8 / 7.929 - E) * (f x * f x)
  have := mul_le_mul_of_nonneg_right (add_le_add A B) (sq_nonneg (f x))
  --> this : (∑ x_1, ∑ x_2 < x_1, 1 / rho (x x_1) (x x_2) + ∑ x_1, ∑ x_2 < x_1, WW (x x_1) (x x_2) - 15 * eta + (∑ i, UU (x i) - E0)) * f x ^ 2 ≤ (∑ i, ∑ i_1 < i, 1 / ‖x i - x i_1‖ + ∑ i, ∑ j < i, gsum nW wco we (x i) (x j)) * f x ^ 2
  push_cast; /-> ⊢ … + (… - 6 * eps) * f x ^ 2 + … + … ≤ … -/ linarith
end
lemma cs_sl {X Z : Type} [TopologicalSpace X] [T2Space X] [TopologicalSpace Z] {f : Z → ℝ} (c : HasCompactSupport f) (g : X → Z) (r : Z → X) (h : Continuous r) (e : ∀ x, r (g x) = x) : HasCompactSupport fun x => f (g x) :=
  .intro (IsCompact.image c h) fun x n => image_eq_zero_of_notMem_tsupport fun z => n ⟨_, z, e x⟩
section
variable (F : Facts) {Φ : Sg → S6} (c : ∀ σ, HasCompactSupport (Φ σ)) (Ψ : FS YY 6) (hΨ : Ψ.1 = lf (Φ ·))
lemma a1_ap (p s l) : (a1 Ψ p s).1 l = ∫ x, p.1 x*Ψ.1 (vecCons (x,s) l) := by rw [a1, an_ap, so_int _ _ (Ψ.2.1.s1 l)]
include F c hΨ
lemma b1 : 120*(∑ p ∈ range nM, ∑ q ∈ range nM, X1 p q*g1 Ψ (orb p) (orb q)+∑ k ∈ range 2, ∑ a ∈ range (tm k), ∑ b ∈ range (tm k), tA k a b*g1 Ψ (tD k a) (tD k b)) ≤ ∑ σ, ∫ x, k1 0 (Φ σ) x := by
  have H := lf_hi (fun σ => k1_I (c σ) 0) fun _ => k1_m ..
  --> H : HI (lf fun σ => k1 0 (Φ σ)) (∑ σ, ∫ (x : X6), k1 0 (Φ σ) x)
  have Q (s n) (A : ℕ → ℕ → ℝ) (v : ℕ → V) := HI.sum (range n) fun p _ => HI.sum (range n) fun q _ => (fp_hi (a1 Ψ (v p) s) (a1 Ψ (v q) s)).mul (A p q)
  --> Q : ∀ (s : Sp) (n : ℕ) (A : ℕ → ℕ → ℝ) (v : ℕ → ↥V), HI (fun x => ∑ i ∈ range n, ∑ i_1 ∈ range n, A i i_1 * (↑(a1 Ψ (v i) s) x * ↑(a1 Ψ (v i_1) s) x)) (∑ i ∈ range n, ∑ i_1 ∈ range n, A i i_1 * (↑(Nat.factorial 5) * (fp (a1 Ψ (v i) s)) (a1 Ψ (v i_1) s)))
  have L := HI.sum univ fun s _ => (Q s nM X1 orb).add (HI.sum (range 2) fun k _ => Q s (tm k) (tA k) (tD k))
  refine le_trans (le_of_eq ?_) (L.2.ge.trans ((integral_mono_ae L.1 H.i1.1 ?_).trans H.i1.2.le))
  --> ⊢ … = ∑ i, (∑ i_1 ∈ range nM, ∑ i_2 ∈ range nM, X1 i_1 i_2 * (↑(Nat.factorial 5) * (fp (a1 Ψ (orb i_1) i)) (a1 Ψ (orb i_2) i)) + ∑ i_1 ∈ range 2, ∑ i_2 ∈ range (tm i_1), ∑ i_3 ∈ range (tm i_1), tA i_1 i_2 i_3 * (↑(Nat.factorial 5) * (fp (a1 Ψ (tD i_1 i_2) i)) (a1 Ψ (tD i_1 i_3) i)))
  · simp only [g1, Fin.sum_univ_two, mul_left_comm _ ((Nat.factorial 5 : ℕ) : ℝ), ← mul_sum, mul_add, sum_add_distrib]; norm_num [Nat.factorial]
  --> ⊢ (fun x => ∑ i, (∑ i_1 ∈ range nM, ∑ i_2 ∈ range nM, X1 i_1 i_2 * (↑(a1 Ψ (orb i_1) i) x * ↑(a1 Ψ (orb i_2) i) x) + ∑ i_1 ∈ range 2, ∑ i_2 ∈ range (tm i_1), ∑ i_3 ∈ range (tm i_1), tA i_1 i_2 i_3 * (↑(a1 Ψ (tD i_1 i_2) i) x * ↑(a1 Ψ (tD i_1 i_3) i) x))) ≤ᵐ[volume] fun l => ∫ (a : YY), lf (fun σ => k1 0 (Φ σ)) (vecCons a l)
  filter_upwards [H.cons.1.prod_left_ae] with l I
  --> l : Fin 5 → YY;  I : Integrable (fun x => lf (fun σ => k1 0 (Φ σ)) (vecCons x l)) volume
  --> ⊢ ∑ i, (∑ i_1 ∈ range nM, ∑ i_2 ∈ range nM, X1 i_1 i_2 * (↑(a1 Ψ (orb i_1) i) l * ↑(a1 Ψ (orb i_2) i) l) + ∑ i_1 ∈ range 2, ∑ i_2 ∈ range (tm i_1), ∑ i_3 ∈ range (tm i_1), tA i_1 i_2 i_3 * (↑(a1 Ψ (tD i_1 i_2) i) l * ↑(a1 Ψ (tD i_1 i_3) i) l)) ≤ …
  refine le_of_le_of_eq (sum_le_sum fun s _ => ?_) ((integral_prod_symm _ I).trans (integral_count _)).symm
  --> s : Sp;  x✝ : s ∈ univ
  --> ⊢ ∑ i ∈ range nM, ∑ i_1 ∈ range nM, X1 i i_1 * (↑(a1 Ψ (orb i) s) l * ↑(a1 Ψ (orb i_1) s) l) + ∑ i ∈ range 2, ∑ i_1 ∈ range (tm i), ∑ i_2 ∈ range (tm i), tA i i_1 i_2 * (↑(a1 Ψ (tD i i_1) s) l * ↑(a1 Ψ (tD i i_2) s) l) ≤ ∫ (x : Space), lf (fun σ => k1 0 (Φ σ)) (vecCons (x, s) l)
  let g := Φ (vecCons s fun i => (l i).2)
  let e (x : Space) : X6 := vecCons x fun i => (l i).1
  have cs := cs_sl (f := g) (c _) e (· 0) (by fun_prop) fun _ => rfl
  --> cs : HasCompactSupport fun x => g (e x)
  have ce : ContDiff ℝ (⊤ : ℕ∞) e := contDiff_pi.2 fun i => Fin.cases contDiff_id (fun _ => by simpa [e] using contDiff_const) i
  obtain ⟨f, hf⟩ : ∃ f : SS, ⇑f = fun x => g (e x) := ⟨cs.toSchwartzMap ((g.smooth ⊤).comp ce), rfl⟩
  have v (x) : Ψ.1 (vecCons (x,s) l) = f x := by rw [hΨ, hf, lf, vc_map Prod.fst, vc_map Prod.snd]
  have d (k x) : dS (ee k) f x = dS (e6 0 k) g (e x) := by
    rw [dS_ap, dS_ap, ← f.differentiableAt.lineDeriv_eq_fderiv, ← g.differentiableAt.lineDeriv_eq_fderiv, hf]
    --> ⊢ lineDeriv ℝ (fun x => g (e x)) x (ee k) = lineDeriv ℝ (⇑g) (e x) (e6 0 k)
    unfold lineDeriv; congr 1; funext t; beta_reduce; congr 1; funext i; /-> t : ℝ;  i : Fin 6  ⊢ e (x + t • ee k) i = (e x + t • e6 0 k) i -/ cases i using Fin.cases <;> simp [e, e6]
  refine (one F f (hf ▸ cs) (by simpa only [v] using (Ψ.2.1.s1 l).fst s) (fun p => (a1 Ψ p s).1 l) fun p => by simp only [a1_ap, v]).trans_eq ?_
  --> ⊢ ∫ (x : Space), gd f f x / 2 + uu x * f x ^ 2 = ∫ (x : Space), lf (fun σ => k1 0 (Φ σ)) (vecCons (x, s) l)
  congr 1; funext x; simp only [gd, d, hf]; rw [lf, vc_map Prod.fst, vc_map Prod.snd]; /-> x : Space  ⊢ (∑ x_1, ((dS (e6 0 x_1)) g) (e x) * ((dS (e6 0 x_1)) g) (e x)) / 2 + uu x * g (e x) ^ 2 = k1 0 (Φ (vecCons (x, s).2 fun i => (l i).2)) (vecCons (x, s).1 fun i => (l i).1) -/ rfl
lemma b2 : 24*(∑ i ∈ range mm, ∑ j ∈ range mm, X2 i j*g2 Ψ (orb (i/nM)) (orb (i%nM)) (orb (j/nM)) (orb (j%nM))-2*∑ k ∈ range 2, ∑ a ∈ range (tm k), ∑ b ∈ range (tm k), tA k a b*g1 Ψ (tD k a) (tD k b)) ≤ ∑ σ, ∫ x, k2 0 1 (Φ σ) x := by
  have H := (lf_hi (fun σ => k2_I (c σ) F 0 1) fun _ => (k2_c F ..).measurable).i1
  --> H : HI (fun l => ∫ (a : YY), lf (fun σ => k2 0 1 (Φ σ)) (vecCons a l)) (∑ σ, ∫ (x : X6), k2 0 1 (Φ σ) x)
  obtain ⟨T, hT⟩ : ∃ T : ℕ → Sp → Sp → FS YY 4, ∀ k s t, tl Ψ (tm k) (tc k) (tD k) (tE k) s t-tl Ψ (tm k) (tc k) (tD k) (tE k) t s = T k s t := ⟨_, fun _ _ _ => rfl⟩
  have L := HI.sum univ fun t _ => HI.sum univ fun s _ => (HI.sum (range mm) fun i _ => HI.sum (range mm) fun j _ => (fp_hi (a2 Ψ (orb (i/nM)) (orb (i%nM)) s t) (a2 Ψ (orb (j/nM)) (orb (j%nM)) s t)).mul (X2 i j)).sub (HI.sum (range 2) fun k _ => (fp_hi (T k s t) (T k s t)).mul (1/(2*tau k)))
  refine le_trans ?_ (L.2.ge.trans ((integral_mono_ae L.1 H.i1.1 ?_).trans H.i1.2.le))
  --> ⊢ … ≤ ∑ i, ∑ i_1, (∑ i_2 ∈ range mm, ∑ i_3 ∈ range mm, X2 i_2 i_3 * (↑(Nat.factorial 4) * (fp (a2 Ψ (orb (i_2 / nM)) (orb (i_2 % nM)) i_1 i)) (a2 Ψ (orb (i_3 / nM)) (orb (i_3 % nM)) i_1 i)) - ∑ i_2 ∈ range 2, 1 / (2 * tau i_2) * (↑(Nat.factorial 4) * (fp (T i_2 i_1 i)) (T i_2 i_1 i)))
  · have t (k) (h : k < 2) := have z := F.2.2.2.2.2.2.2.2.1 k h
      tail2 Ψ k (tD k) (tE k) (F.2.1.2.2.2 k h).2 z.1 z.2.1 (by simpa only [tG_eq F] using z.2.2)
    --> t : ∀ k < 2, (∑ s, ∑ t, (fp (tl Ψ (tm k) (tc k) (tD k) (tE k) s t - tl Ψ (tm k) (tc k) (tD k) (tE k) t s)) (tl Ψ (tm k) (tc k) (tD k) (tE k) s t - tl Ψ (tm k) (tc k) (tD k) (tE k) t s)) / tau k ≤ 4 * ∑ a ∈ range (tm k), ∑ b ∈ range (tm k), tA k a b * g1 Ψ (tD k a) (tD k b)
    have a := t 0 (by simp); have b := t 1 (by simp)
    --> a : (∑ s, ∑ t, (fp (tl Ψ (tm 0) (tc 0) (tD 0) (tE 0) s t - tl Ψ (tm 0) (tc 0) (tD 0) (tE 0) t s)) (tl Ψ (tm 0) (tc 0) (tD 0) (tE 0) s t - tl Ψ (tm 0) (tc 0) (tD 0) (tE 0) t s)) / tau 0 ≤ 4 * ∑ a ∈ range (tm 0), ∑ b ∈ range (tm 0), tA 0 a b * g1 Ψ (tD 0 a) (tD 0 b)
    --> b : (∑ s, ∑ t, (fp (tl Ψ (tm 1) (tc 1) (tD 1) (tE 1) s t - tl Ψ (tm 1) (tc 1) (tD 1) (tE 1) t s)) (tl Ψ (tm 1) (tc 1) (tD 1) (tE 1) s t - tl Ψ (tm 1) (tc 1) (tD 1) (tE 1) t s)) / tau 1 ≤ 4 * ∑ a ∈ range (tm 1), ∑ b ∈ range (tm 1), tA 1 a b * g1 Ψ (tD 1 a) (tD 1 b)
    simp only [hT] at a b
    --> a : (∑ x, ∑ x_1, (fp (T 0 x x_1)) (T 0 x x_1)) / tau 0 ≤ …
    --> b : (∑ x, ∑ x_1, (fp (T 1 x x_1)) (T 1 x x_1)) / tau 1 ≤ …
    simp only [g2, Fin.sum_univ_two, show ((Nat.factorial 4 : ℕ) : ℝ) = 24 by norm_num [Nat.factorial], mul_left_comm _ (24:ℝ), ← mul_sum, mul_add, sum_add_distrib, sum_range_succ, sum_range_zero] at a b ⊢
    --> a : ((fp (T 0 0 0)) (T 0 0 0) + (fp (T 0 1 0)) (T 0 1 0) + ((fp (T 0 0 1)) (T 0 0 1) + (fp (T 0 1 1)) (T 0 1 1))) / tau 0 ≤ …
    --> b : ((fp (T 1 0 0)) (T 1 0 0) + (fp (T 1 1 0)) (T 1 1 0) + ((fp (T 1 0 1)) (T 1 0 1) + (fp (T 1 1 1)) (T 1 1 1))) / tau 1 ≤ …
    --> ⊢ (long)
    linear_combination 12*a+12*b
  --> ⊢ (fun x => ∑ i, ∑ i_1, (∑ i_2 ∈ range mm, ∑ i_3 ∈ range mm, X2 i_2 i_3 * (↑(a2 Ψ (orb (i_2 / nM)) (orb (i_2 % nM)) i_1 i) x * ↑(a2 Ψ (orb (i_3 / nM)) (orb (i_3 % nM)) i_1 i) x) - ∑ i_2 ∈ range 2, 1 / (2 * tau i_2) * (↑(T i_2 i_1 i) x * ↑(T i_2 i_1 i) x))) ≤ᵐ[volume] fun l => ∫ (a : YY) (a_1 : YY), lf (fun σ => k2 0 1 (Φ σ)) (vecCons a_1 (vecCons a l))
  filter_upwards [H.cons.1.prod_left_ae] with l I
  --> l : Fin 4 → YY
  --> I : Integrable (fun x => ∫ (a : YY), lf (fun σ => k2 0 1 (Φ σ)) (vecCons a (vecCons x l))) volume
  --> ⊢ ∑ i, ∑ i_1, (∑ i_2 ∈ range mm, ∑ i_3 ∈ range mm, X2 i_2 i_3 * (… l * … l) - ∑ i_2 ∈ range 2, 1 / (2 * tau i_2) * (↑(T i_2 i_1 i) l * ↑(T i_2 i_1 i) l)) ≤ …
  refine le_of_le_of_eq (sum_le_sum fun t _ => ?_) ((integral_prod_symm _ I).trans (integral_count _)).symm
  --> t : Sp;  x✝ : t ∈ univ
  --> ⊢ ∑ i, (∑ i_1 ∈ range mm, ∑ i_2 ∈ range mm, X2 i_1 i_2 * (↑(a2 Ψ (orb (i_1 / nM)) (orb (i_1 % nM)) i t) l * ↑(a2 Ψ (orb (i_2 / nM)) (orb (i_2 % nM)) i t) l) - ∑ i_1 ∈ range 2, 1 / (2 * tau i_1) * (↑(T i_1 i t) l * ↑(T i_1 i t) l)) ≤ ∫ (x : Space) (a : YY), lf (fun σ => k2 0 1 (Φ σ)) (vecCons a (vecCons (x, t) l))
  let f (s : Sp) : V2_ := ⟨fun z => Ψ.1 (vecCons (z.1,s) (vecCons (z.2,t) l)), Ψ.2.1.comp _ (by fun_prop) (Wt.w l) fun z => by
    --> s : Sp;  z : Space × Space  ⊢ Wt.w (vecCons (z.1, s) (vecCons (z.2, t) l)) = Wt.w l * Wt.w z
    rw [w_cons, w_cons]; change Wt.w z.1*1*(Wt.w z.2*1*_) = _*(Wt.w z.1*Wt.w z.2); /-> ⊢ Wt.w z.1 * 1 * (Wt.w z.2 * 1 * Wt.w l) = Wt.w l * (Wt.w z.1 * Wt.w z.2) -/ ring⟩
  have e (s) : (f s).1 = fun z => Φ (vecCons s (vecCons t fun i => (l i).2)) (vecCons z.1 (vecCons z.2 fun i => (l i).1)) := by
    simp only [f, hΨ, lf, vc_map Prod.fst, vc_map Prod.snd]
  have C (s) : Continuous fun z : Space × Space => 1/rho z.1 z.2*(f s).1 z^2 := (rho_c F).mul (by rw [e]; /-> s : Sp  ⊢ Continuous fun z => (fun z => (Φ (vecCons s (vecCons t fun i => (l i).2))) (vecCons z.1 (vecCons z.2 fun i => (l i).1))) z ^ 2 -/ fun_prop)
  have S (s) : HasCompactSupport fun z : Space × Space => 1/rho z.1 z.2*(f s).1 z^2 := cs2 (by rw [e]; exact cs_sl (c _) _ (fun x => (x 0, x 1)) (by fun_prop) fun _ => rfl) _
  have J (s) : Integrable _ (volume.prod volume) := (C s).integrable_of_hasCompactSupport (S s)
  --> J : ∀ (s : Sp), Integrable (fun z => 1 / rho z.1 z.2 * ↑(f s) z ^ 2) (volume.prod volume)
  trans ∑ s, ∫ z, 1/rho z.1 z.2*(f s).1 z^2
  --> ⊢ … ≤ ∑ s, ∫ (z : Space × Space), 1 / rho z.1 z.2 * ↑(f s) z ^ 2
  · refine sum_le_sum fun s _ => le_trans (le_of_eq ?_) (two F (f s) (J s) (fun p q => (a2 Ψ p q s t).1 l) fun p q => ?_)
    --> s : Sp;  x✝ : s ∈ univ  ⊢ (long)
    · congr 1; refine sr_c fun k _ => ?_
      --> k : ℕ;  x✝ : k < 2
      --> ⊢ 1 / (2 * tau k) * (↑(T k s t) l * ↑(T k s t) l) = 1 / (2 * tau k) * (∑ a ∈ range (tm k), tc k a * (↑(a2 Ψ (tD k a) (tE k a) s t) l + ↑(a2 Ψ (tE k a) (tD k a) s t) l)) ^ 2
      rw [← pow_two, ← hT]; congr 2; /-> ⊢ ↑(tl Ψ (tm k) (tc k) (tD k) (tE k) s t - tl Ψ (tm k) (tc k) (tD k) (tE k) t s) l = ∑ a ∈ range (tm k), … -/ simp [tl, a2_c Ψ _ _ t s, mul_add, sum_add_distrib]
    --> s : Sp;  x✝ : s ∈ univ;  p q : ↥V  ⊢ ↑(a2 Ψ p q s t) l = (ip (f s)) ((tn p) q)
    · rw [a2, an_ap, so_int _ _ ((a1 Ψ p s).2.1.s1 l), ← (ip_hi ..).2]
      --> ⊢ ∫ (x : Space), ↑q x * ↑(a1 Ψ p s) (vecCons (x, t) l) = ∫ (x : Space × Space), (fun x => ↑(f s) x * ↑((tn p) q) x) x
      refine Eq.trans ?_ (integral_prod_symm _ (ip_hi ..).1).symm
      --> ⊢ … = ∫ (y : Space) (x : Space), ↑(f s) (x, y) * ↑((tn p) q) (x, y)
      simp only [a1_ap, ← integral_const_mul, tn_ap, f]; congr! 4; /-> x✝¹ x✝ : Space  ⊢ ↑q x✝¹ * (↑p x✝ * ↑Ψ (vecCons (x✝, s) (vecCons (x✝¹, t) l))) = ↑Ψ (vecCons (x✝, s) (vecCons (x✝¹, t) l)) * (↑p x✝ * ↑q x✝¹) -/ ring
  --> ⊢ ∑ s, ∫ (z : Space × Space), 1 / rho z.1 z.2 * ↑(f s) z ^ 2 ≤ …
  refine (sum_congr rfl fun s _ => integral_prod_symm _ (J s)).le.trans ?_
  --> ⊢ ∑ s, ∫ (y : Space), ∫ (x : Space), 1 / rho (x, y).1 (x, y).2 * ↑(f s) (x, y) ^ 2 ∂volume ∂volume ≤ …
  rw [← integral_finset_sum _ fun s _ => (J s).integral_prod_right]
  --> ⊢ ∫ (a : Space), ∑ i, ∫ (x : Space), 1 / rho (x, a).1 (x, a).2 * ↑(f i) (x, a) ^ 2 ≤ …
  refine le_of_eq (congrArg _ (funext fun y => ?_))
  --> y : Space
  --> ⊢ ∑ i, ∫ (x : Space), 1 / rho (x, y).1 (x, y).2 * ↑(f i) (x, y) ^ 2 = ∫ (a : YY), lf (fun σ => k2 0 1 (Φ σ)) (vecCons a (vecCons (y, t) l))
  have D (s) := (C s).comp (Continuous.prodMk_left y)
  --> D : ∀ (s : Sp), Continuous ((fun z => 1 / rho z.1 z.2 * ↑(f s) z ^ 2) ∘ fun x => (x, y))
  refine (Y_int (f := fun a => 1/rho a.1 y*(f a.2).1 (a.1,y)^2) (fun s => (D s).integrable_of_hasCompactSupport (cs_sl (S s) (·,y) Prod.fst continuous_fst fun _ => rfl)) (measurable_from_prod_countable_left fun s => (D s).measurable)).symm.trans ?_
  --> ⊢ ∫ (y_1 : YY), 1 / rho y_1.1 y * ↑(f y_1.2) (y_1.1, y) ^ 2 = …
  simp only [f, hΨ]; /-> ⊢ ∫ (y_1 : YY), 1 / rho y_1.1 y * lf (fun x => ⇑(Φ x)) (vecCons (y_1.1, y_1.2) (vecCons (y, t) l)) ^ 2 = … -/ rfl
end
lemma lower (F : Facts) {E} (hE : E ≤ 8/7.929-15*eta+6*eps-E0-X0) {f : S6} (c : HasCompactSupport f) (P : Pauli 3 f) : 0 ≤ ∫ x, den E f f x := by
  obtain ⟨Φ, A, ⟨σ0, B⟩, C⟩ := exPhi P
  --> Φ : Sg → S6;  A : ∀ (σ : Sg), Φ σ = 0 ∨ ∃ p, Φ σ = sgn p • (pS p) f
  --> C : ∀ (σ : Fin 6 → Sp) (p : P6), (pS p) (Φ (σ ∘ ⇑p)) = sgn p • Φ σ;  σ0 : Sg;  B : Φ σ0 = f
  have cs (σ) : HasCompactSupport (Φ σ) := by
    obtain h | ⟨p, h⟩ := A σ <;> rw [h]
    --> h : Φ σ = 0  ⊢ HasCompactSupport ⇑0
    · exact HasCompactSupport.zero
    --> p : P6;  h : Φ σ = sgn p • (pS p) f  ⊢ HasCompactSupport ⇑(sgn p • (pS p) f)
    · exact (cs_sl c (fun x : X6 => x ∘ p) (fun x i => x (p.symm i)) (by fun_prop) (by simp)).mul_left
  obtain ⟨Ψ, hΨ⟩ : ∃ Ψ : FS YY 6, Ψ.1 = lf (Φ ·) := ⟨⟨_, lf_gd cs, An_of _ fun i j h y => by
    --> i j : Fin 6;  h : i ≠ j;  y : Fin 6 → YY
    --> ⊢ lf (fun x => ⇑(Φ x)) (y ∘ ⇑(Equiv.swap i j)) = -lf (fun x => ⇑(Φ x)) y
    have := congrArg (· fun i => (y i).1) (C (fun i => (y i).2) (.swap i j))
    --> this : (((pS (Equiv.swap i j)) (Φ ((fun i => (y i).2) ∘ ⇑(Equiv.swap i j)))) fun i => (y i).1) = (sgn (Equiv.swap i j) • Φ fun i => (y i).2) fun i => (y i).1
    simpa [sgn_sw h, pS_ap] using! this⟩, rfl⟩
  have T (p : P6) (k k' : S6 → X6 → ℝ) (I : ∀ σ, Integrable (k (Φ σ))) (h : ∀ g x, k' (sgn p•pS p g) x = sgn p*sgn p*k g (x ∘ p)) : ∑ σ, ∫ x, k' (Φ σ) x = ∑ σ, ∫ x, k (Φ σ) x := by
    refine Fintype.sum_equiv (p.symm.arrowCongr (.refl _)) _ _ fun σ => (((HI.of (I (σ ∘ p))).perm p).cg (fun x => ?_) rfl).2
    --> σ : Fin 6 → Sp;  x : Fin 6 → Space  ⊢ k' (Φ σ) x = k (Φ (σ ∘ ⇑p)) (x ∘ ⇑p)
    simpa [C, smul_smul, sgn_sq] using h (Φ (σ ∘ p)) x
  have T1 (i) : ∑ σ, ∫ x, k1 i (Φ σ) x = ∑ σ, ∫ x, k1 0 (Φ σ) x := by
    obtain ⟨p, rfl⟩ : ∃ p : P6, p 0 = i := ⟨.swap 0 i, by simp⟩
    --> ⊢ ∑ σ, ∫ (x : X6), k1 (p 0) (Φ σ) x = ∑ σ, ∫ (x : X6), k1 0 (Φ σ) x
    exact T p _ _ (fun σ => k1_I (cs σ) 0) fun g x => by simp [k1, pS_d, pS_ap, Fin.sum_univ_three]; /-> g : S6;  x : X6  ⊢ (long) -/ ring
  have T2 (i j) (h : j ∈ Iio i) : ∑ σ, ∫ x, k2 i j (Φ σ) x = ∑ σ, ∫ x, k2 0 1 (Φ σ) x := by
    obtain ⟨p, rfl, rfl⟩ : ∃ p : P6, p 0 = i ∧ p 1 = j := ⟨.swap 0 i*.swap 1 (Equiv.swap 0 i j), by have := mem_Iio.1 h; clear h; revert i j; /-> ⊢ ∀ (i j : Fin 6), j < i → (Equiv.swap 0 i * Equiv.swap 1 ((Equiv.swap 0 i) j)) 0 = i ∧ (Equiv.swap 0 i * Equiv.swap 1 ((Equiv.swap 0 i) j)) 1 = j -/ decide⟩
    --> ⊢ ∑ σ, ∫ (x : X6), k2 (p 0) (p 1) (Φ σ) x = ∑ σ, ∫ (x : X6), k2 0 1 (Φ σ) x
    exact T p _ _ (fun σ => k2_I (cs σ) F 0 1) fun g x => by simp [k2, pS_ap]; /-> g : S6;  x : X6  ⊢ (rho (x (p 0)) (x (p 1)))⁻¹ * (sgn p * g (x ∘ ⇑p)) ^ 2 = sgn p * sgn p * ((rho (x (p 0)) (x (p 1)))⁻¹ * g (x ∘ ⇑p) ^ 2) -/ ring
  have N : ∑ σ, ∫ x, Φ σ x^2 = 720*fp Ψ Ψ := (lf_hi (fun σ => S6_I (Φ σ)) fun _ => by fun_prop).2.symm.trans ((fp_hi Ψ Ψ).cg (fun y => by simp only [hΨ, lf, pow_two]) (by norm_num [Nat.factorial])).2
  have G := sum_le_sum (s := univ) fun σ _ => den_ge (cs σ) F E
  --> G : ∑ i, (((∑ i_1, ∫ (x : X6), k1 i_1 (Φ i) x) + ∑ i_1, ∑ j < i_1, ∫ (x : X6), k2 i_1 j (Φ i) x) + (8 / 7.929 - 15 * eta + 6 * eps - E0 - E) * ∫ (x : X6), (Φ i) x ^ 2) ≤ ∑ i, ∫ (x : X6), den E (Φ i) (Φ i) x
  simp only [sum_add_distrib, ← mul_sum, N, sum_comm (s := (univ : Finset Sg))] at G
  --> G : ((∑ y, ∑ x, ∫ (x_1 : X6), k1 y (Φ x) x_1) + ∑ x, ∑ y < x, ∑ x_1, ∫ (x_2 : X6), k2 x y (Φ x_1) x_2) + … * (720 * (fp Ψ) Ψ) ≤ …
  rw [sum_congr rfl fun i _ => T1 i, sum_congr rfl fun i _ => sum_congr rfl (T2 i)] at G
  --> G : ((∑ i, ∑ σ, ∫ (x : X6), k1 0 (Φ σ) x) + ∑ i, ∑ x < i, ∑ σ, ∫ (x : X6), k2 0 1 (Φ σ) x) + … ≤ …
  have e (r : ℝ) : ∑ i : Fin 6, ∑ j ∈ Iio i, r = 15*r := by simp [Fin.sum_univ_six]; /-> ⊢ r + 2 * r + 3 * r + 4 * r + 5 * r = 15 * r -/ ring
  rw [e, Fin.sum_univ_six] at G
  --> G : (((((((∑ σ, ∫ (x : X6), k1 0 (Φ σ) x) + ∑ σ, ∫ (x : X6), k1 0 (Φ σ) x) + ∑ σ, ∫ (x : X6), k1 0 (Φ σ) x) + ∑ σ, ∫ (x : X6), k1 0 (Φ σ) x) + ∑ σ, ∫ (x : X6), k1 0 (Φ σ) x) + ∑ σ, ∫ (x : X6), k1 0 (Φ σ) x) + 15 * ∑ σ, ∫ (x : X6), k2 0 1 (Φ σ) x) + … ≤ …
  by_contra! n
  --> n : ∫ (x : X6), den E f f x < 0  ⊢ False
  have : ∑ σ, ∫ x, den E (Φ σ) (Φ σ) x < 0 := sum_neg' (fun σ _ => by
    --> σ : Sg;  x✝ : σ ∈ univ  ⊢ ∫ (x : X6), den E (Φ σ) (Φ σ) x ≤ 0
    obtain h | ⟨p, h⟩ := A σ <;> rw [h]
    --> h : Φ σ = 0  ⊢ ∫ (x : X6), den E 0 0 x ≤ 0
    · simp [den]
    --> p : P6;  h : Φ σ = sgn p • (pS p) f  ⊢ ∫ (x : X6), den E (sgn p • (pS p) f) (sgn p • (pS p) f) x ≤ 0
    · simp only [den_m, den_m', ← mul_assoc, sgn_sq, one_mul, den_p]; exact ((HI.of (den_I c E)).perm p).2.le.trans n.le) ⟨σ0, mem_univ _, by rwa [B]⟩
  linarith [b1 F cs Ψ hΨ, b2 F cs Ψ hΨ, sos F Ψ, mul_le_mul_of_nonneg_right hE (fp_nn Ψ)]
lemma final (F : Facts) {E} (hE : E ≤ 8/7.929-15*eta+6*eps-E0-X0) : Claim E ∧ ¬Claim eup := by
  have L : E ∈ lowerBounds ((molecule 6 3 nuclei).energy '' {ψ | (molecule 6 3 nuclei).IsState ψ}) := by
    rintro _ ⟨ψ, ⟨s, c, P, n⟩, rfl⟩
    --> ψ : (Fin 6 → Space) → ℝ;  s : ContDiff ℝ (↑⊤) ψ;  c : HasCompactSupport ψ
    --> P : (molecule 6 3 nuclei).Allowed ψ;  n : ∫ (x : Fin 6 → Space), ψ x ^ 2 = 1
    --> ⊢ E ≤ (molecule 6 3 nuclei).energy ψ
    obtain ⟨f, rfl⟩ : ∃ f : S6, ⇑f = ψ := ⟨c.toSchwartzMap s, rfl⟩
    --> ⊢ E ≤ (molecule 6 3 nuclei).energy ⇑f
    rw [en_eq (den_I c E), n]; /-> ⊢ E ≤ (∫ (x : X6), den E f f x) + E * 1 -/ linarith [lower F hE c P]
  obtain ⟨f, s, h⟩ := upper F
  --> f : (Fin 6 → Space) → ℝ;  s : (molecule 6 3 nuclei).IsState f
  --> h : (molecule 6 3 nuclei).energy f < eup
  exact ⟨le_csInf ⟨_, f, s, rfl⟩ L, not_le.2 ((csInf_le ⟨E, L⟩ ⟨f, s, rfl⟩).trans_lt h)⟩

theorem main : Facts → Claim (-17.656207) ∧ ¬Claim (-17.56605) := fun F => final F F.2.2.2.2.2.2.2.1
```
